# Energy of the complex BH₃·BeH₂: bounds proved in Lean

## Problem

I want rigorous lower and upper bounds on the ground-state energy of the complex BH₃·BeH₂, in hartree. It has 14 electrons, whose total spin is free. The Hamiltonian is the nonrelativistic Coulomb one, with fixed point nuclei, and the energy includes their repulsion. The Lean file below gives their positions in bohr.

## Result

The exact value is between -94.935 and -42.1786. The bounds differ by 56% of the size of the lower one.

## The claim in Lean 4

```lean
import Mathlib

open MeasureTheory

abbrev Space := EuclideanSpace ℝ (Fin 3)

/-- `N` quantum particles: their masses, their potential energy, and a condition on their wave function. -/
structure Particles (N : ℕ) where
  mass : Fin N → ℝ
  potential : (Fin N → Space) → ℝ
  Allowed : ((Fin N → Space) → ℝ) → Prop

def Particles.IsState {N : ℕ} (S : Particles N) (ψ : (Fin N → Space) → ℝ) : Prop :=
  ContDiff ℝ (⊤ : ℕ∞) ψ ∧ HasCompactSupport ψ ∧ S.Allowed ψ ∧ ∫ x, ψ x ^ 2 = 1

noncomputable def kinetic {N : ℕ} (mass : Fin N → ℝ) (ψ : (Fin N → Space) → ℝ)
    (x : Fin N → Space) : ℝ :=
  ∑ i, ∑ k, fderiv ℝ ψ x (Pi.single i (EuclideanSpace.single k 1)) ^ 2 / (2 * mass i)

noncomputable def Particles.energy {N : ℕ} (S : Particles N) (ψ : (Fin N → Space) → ℝ) : ℝ :=
  ∫ x, (kinetic S.mass ψ x + S.potential x * ψ x ^ 2)

noncomputable def Particles.groundEnergy {N : ℕ} (S : Particles N) : ℝ :=
  sInf (S.energy '' {ψ | S.IsState ψ})

/-- The Pauli principle for electrons, of which the first `up` have spin up and the rest spin down. -/
def Pauli {N : ℕ} (up : ℕ) (ψ : (Fin N → Space) → ℝ) : Prop :=
  ∀ i j : Fin N, i ≠ j → (i.val < up ↔ j.val < up) → ∀ x, ψ (x ∘ Equiv.swap i j) = -ψ x

/-- The Coulomb energy of electrons at `x`, among nuclei given as (charge, position). -/
noncomputable def coulomb {N : ℕ} (nuclei : List (ℝ × Space)) (x : Fin N → Space) : ℝ :=
  ∑ i, ((∑ j ∈ Finset.Iio i, 1 / ‖x i - x j‖) - (nuclei.map fun n => n.1 / ‖x i - n.2‖).sum)

/-- The Coulomb repulsion of the nuclei, with each pair counted once. -/
noncomputable def nuclearRepulsion : List (ℝ × Space) → ℝ
  | [] => 0
  | n :: rest => (rest.map fun m => n.1 * m.1 / ‖n.2 - m.2‖).sum + nuclearRepulsion rest

/-- `N` electrons, `up` of them with spin up, among fixed nuclei. -/
noncomputable def molecule (N up : ℕ) (nuclei : List (ℝ × Space)) : Particles N where
  mass _ := 1
  potential x := coulomb nuclei x + nuclearRepulsion nuclei
  Allowed := Pauli up

/-- The same particles, with a further condition on their wave function. -/
def Particles.restrict {N : ℕ} (S : Particles N) (P : ((Fin N → Space) → ℝ) → Prop) : Particles N :=
  { S with Allowed := fun ψ => S.Allowed ψ ∧ P ψ }

/-- The same particles, with `V` added to their potential energy. -/
def Particles.perturb {N : ℕ} (S : Particles N) (V : (Fin N → Space) → ℝ) : Particles N :=
  { S with potential := fun x => S.potential x + V x }

/-- The energy levels, by the min-max principle. They are counted from 0, with multiplicity. -/
noncomputable def Particles.level {N : ℕ} (S : Particles N) (k : ℕ) : ℝ :=
  sInf {E | ∃ ψ : Fin (k + 1) → (Fin N → Space) → ℝ, ∀ c : Fin (k + 1) → ℝ, ∑ a, c a ^ 2 = 1 →
    S.IsState (∑ a, c a • ψ a) ∧ S.energy (∑ a, c a • ψ a) ≤ E}

noncomputable def mean {N : ℕ} (f ψ : (Fin N → Space) → ℝ) : ℝ :=
  ∫ x, f x * ψ x ^ 2

/-- The value of `A` in the ground state, or its least value if there are several: the lower limit of
`A ψ` as the energy of `ψ` tends to the lowest. -/
noncomputable def Particles.groundValue {N : ℕ} (S : Particles N) (A : ((Fin N → Space) → ℝ) → ℝ) : ℝ :=
  sSup {a | ∃ ε > 0, ∀ ψ, S.IsState ψ → S.energy ψ ≤ S.groundEnergy + ε → a ≤ A ψ}

noncomputable def nuclei : List (ℝ × Space) :=
  [(5, !₂[0, 0, 1.522]), (1, !₂[1.88, 0, -0.104]), (1, !₂[0, 1.883, 2.697]),
   (1, !₂[0, -1.883, 2.697]), (4, !₂[0, 0, -2.073]), (1, !₂[0, 0, -4.506]),
   (1, !₂[-1.88, 0, -0.104])]

noncomputable def quantity : ℝ :=
  (molecule 14 7 nuclei).groundEnergy

def Claim (bound : ℝ) : Prop :=
  bound ≤ quantity
```

## Numerical facts

These assertions were checked in ball arithmetic. The proof assumes them, as the proposition `Facts` about exact real numbers, with their definitions in the namespace `Numerics`. A body of `...` stands for an array in the certificate.

```python
bits=128
LB=-94.935
def ZZ(k:Nat)->Real:
    return (5.0 if k==0 else 1.0 if k==1 else 1.0 if k==2 else 1.0 if k==3 else 4.0 if k==4 else 1.0 if k==5 else 1.0)
def RR(k:Nat,i:Nat)->Real:
    return ((0.0 if i==0 else 0.0 if i==1 else 1.522) if k==0 else (1.88 if i==0 else 0.0 if i==1 else -0.104) if k==1 else (0.0 if i==0 else 1.883 if i==1 else 2.697) if k==2 else (0.0 if i==0 else -1.883 if i==1 else 2.697) if k==3 else (0.0 if i==0 else 0.0 if i==1 else -2.073) if k==4 else (0.0 if i==0 else 0.0 if i==1 else -4.506) if k==5 else (-1.88 if i==0 else 0.0 if i==1 else -0.104))
def aa(k:Nat,j:Nat)->Real: ...
def cc(k:Nat,j:Nat)->Real: ...
def pa(k:Nat)->Real: ...
def al(k:Nat)->Real: ...
def ce(k:Nat,j:Nat)->Real: ...
def co(k:Nat,j:Nat)->Real: ...
NR=sum(ZZ(i)*ZZ(j)/sqrt(sum((RR(i,k)-RR(j,k))**2 for k in range(3))) if i<j else 0 for i in range(7) for j in range(7))
def dd(a:Nat,b:Nat)->Real:
    return sum((ce(a,k)-ce(b,k))**2 for k in range(3))
@table(66,66)
def SS(a:Nat,b:Nat)->Real:
    return exp(-(al(a)*al(b)/(al(a)+al(b)))*dd(a,b))*sqrt(pi*(1/(al(a)+al(b))))**3
def TT(a:Nat,b:Nat)->Real:
    return SS(a,b)*(al(a)*al(b)/(al(a)+al(b)))*(3-2*(al(a)*al(b)/(al(a)+al(b)))*dd(a,b))
@table(66,66,3)
def PP(a:Nat,b:Nat,k:Nat)->Real:
    return (al(a)*ce(a,k)+al(b)*ce(b,k))/(al(a)+al(b))
def KK(v:Real,q:Real)->Real:
    return 2/sqrt(pi*v)*boys(0,q/v)
@table(8,7,66)
def CC(n:Nat,i:Nat,a:Nat)->Real:
    @table(7,66)
    def old(j:Nat,b:Nat)->Real:
        return 0 if n==0 else CC(n-1,j,b)
    @table(7)
    def ov(j:Nat)->Real:
        return sum(co(i,b)*old(j,c)*SS(b,c) for b in range(66) for c in range(66))
    @table(66)
    def re(b:Nat)->Real:
        return co(i,b)-sum(ov(j)*old(j,b) for j in range(i))
    return re(a)/sqrt(sum(re(b)*re(c)*SS(b,c) for b in range(66) for c in range(66))) if i+1==n else old(i,a)
@table(7,7,66,66)
def DD(i:Nat,j:Nat,a:Nat,b:Nat)->Real:
    return CC(7,i,a)*CC(7,j,b)
def E0(a:Nat,b:Nat,c:Nat,d:Nat)->Real:
    return SS(a,b)*SS(c,d)*KK(1/(al(a)+al(b))+1/(al(c)+al(d)),sum((PP(a,b,k)-PP(c,d,k))**2 for k in range(3)))
@table(66,66,66,66)
def E1(a:Nat,b:Nat,c:Nat,d:Nat)->Real:
    return E0(a,b,c,d) if a<=b and c<=d else 0
def EE(a:Nat,b:Nat,c:Nat,d:Nat)->Real:
    return E1(min(a,b),max(a,b),min(c,d),max(c,d))
def JJ(i:Nat,j:Nat,k:Nat,l:Nat)->Real:
    return sum(DD(i,j,a,b)*sum(DD(k,l,c,d)*EE(a,b,c,d) for c in range(66) for d in range(66)) for a in range(66) for b in range(66))
@table(7,7)
def J1(i:Nat,j:Nat)->Real:
    return JJ(i,i,j,j)
@table(7,7)
def J2(i:Nat,j:Nat)->Real:
    return JJ(i,j,j,i)
def T1(i:Nat,j:Nat)->Real:
    return sum(DD(i,j,a,b)*TT(a,b) for a in range(66) for b in range(66))
def V1(i:Nat,j:Nat)->Real:
    return sum(ZZ(m)*sum(DD(i,j,a,b)*(SS(a,b)*KK(1/(al(a)+al(b)),sum((PP(a,b,k)-RR(m,k))**2 for k in range(3)))) for a in range(66) for b in range(66)) for m in range(7))
def UU(c:Real,r:Real)->Real:
    return c/(c**2+r**2)
def WW(a:Real,b:Real,c:Real,d:Real)->Real:
    return sqrt(pa(2)**2*UU(pa(0),a)+pa(3)**2*UU(pa(1),b))-3/(4*pa(4))*max(UU(pa(0),c),UU(pa(1),d))-pa(5)
def mm(l:Real,h:Real,t:Real)->Real:
    return min(l*t,h*t)
def near(x:Real,y:Real,z:Real)->Nat:
    return 5 if z< -3.6 else (1 if x>0 else 6) if abs(x)>1.1 and abs(z+0.1)<1.03 else (2 if y>0 else 3) if abs(y)>1.1 and z>1.9 else 0 if z> -0.3 else 4
def cell(x:Real,y:Real,z:Real,e:Real,k:Nat)->Real:
    @table(7)
    def d(m:Nat)->Real:
        return sqrt((x-RR(m,0))**2+(y-RR(m,1))**2+(z-RR(m,2))**2)
    @table(7)
    def l(m:Nat)->Real:
        return max(0,d(m)-e)
    @table(7)
    def h(m:Nat)->Real:
        return d(m)+e
    def tot(v:Real,w:Real)->Real:
        def term(m:Nat,j:Nat,t:Real)->Real:
            return cc(m,j)*(exp(-aa(m,j)*(h(m) if 0<t else l(m)))*t)
        return sum(term(m,j,aa(m,j)*(1 if m==k else l(k)/h(m))-v+mm(l(k),h(k),w-aa(m,j)**2/2)) for m in range(7) for j in range(3))
    return tot(sum(ZZ(m)*(1 if m==k else h(k)/l(m)) for m in range(7)),WW(h(0),h(4),l(0),l(4))) if sum(0 if m==k or e<d(m) else 1 for m in range(7))==0 else -1
def tree(n:Nat,x:Real,y:Real,z:Real,w:Real)->Nat:
    return 1 if n==0 else 0 if 0<cell(x,y,z,1.733*w+0.000001,near(x,y,z)%7) else sum(tree(n-1,x+(real(i)-0.5)*w,y+(real(j)-0.5)*w,z+(real(k)-0.5)*w,w/2) for i in range(2) for j in range(2) for k in range(2))
GG=3/(2*pa(4))-1/(4*pa(4)**3)
assert all(0<al(a) for a in range(66))
assert all(0<sum(DD(i,i,a,b)*SS(a,b) for a in range(66) for b in range(66)) for i in range(7))
assert all(0<aa(m,j) and 0<cc(m,j) for m in range(7) for j in range(3))
assert all(0<pa(i) for i in range(5))
assert 0<GG and LB<=14*pa(5)-(pa(2)**2+pa(3)**2)/(2*GG)+NR
assert 2.05**2/2+14/56<= -(3/(4*pa(4))*max(UU(pa(0),56),UU(pa(1),56)))-pa(5)
assert all(0<sum(cc(m,j)*(exp(-aa(m,j)*56)*(2.05**2/2-aa(m,j)**2/2)) for j in range(3)) for m in range(7))
assert show(sum(T1(i%7,i%7) for i in range(14))+(sum(0 if i==j else J1(i%7,j%7)-(J2(i%7,j%7) if i//7==j//7 else 0) for i in range(14) for j in range(14))/2-sum(V1(i%7,i%7) for i in range(14))+NR))< -42.1786
assert all(tree(20,(real(i%2)-0.5)*64,(real(i//2%2)-0.5)*64,(real(i//4)-0.5)*64,32)==0 for i in range(8))
```

The certificate's arrays, by value or by size: al: 66; ce: 66 × 3; co: 7 × 66; aa: 7 × 3; cc: 7 × 3; pa: 6.

The calls to `show` printed:

```text
[-42.17868723203380608796447 +/- 3.57e-20]
```

## Proof

Comments that start with `-->` or `/->` are Lean's own output: what is new in the first goal and its hypotheses before the next tactic, apart from very long entries. In them, … is a subterm that hasn't changed since that goal or hypothesis was last shown.

```lean
noncomputable section
set_option maxHeartbeats 600000
open Real Numerics Filter Topology
open Finset hiding min max
section
variable {X Y:Type} [MeasureSpace X] [MeasureSpace Y] {f g:X→ℝ} {a b:ℝ}
def HI (f:X→ℝ) (a:ℝ) := Integrable f ∧ ∫ x,f x=a
lemma HI.cg (h:HI f a) (e:∀x,f x=g x) (d:a=b):HI g b := by rwa [←funext e,←d]
lemma HI.add (h:HI f a) (k:HI g b):HI (fun x=>f x+g x) (a+b) := ⟨h.1.add k.1,by rw [integral_add h.1 k.1,h.2,k.2]⟩
lemma HI.sub (h:HI f a) (k:HI g b):HI (fun x=>f x-g x) (a-b) := ⟨h.1.sub k.1,by rw [integral_sub h.1 k.1,h.2,k.2]⟩
lemma HI.mul (h:HI f a) (c:ℝ):HI (fun x=>c*f x) (c*a) := ⟨h.1.const_mul c,by rw [integral_const_mul,h.2]⟩
lemma HS {I:Type} (s:Finset I) {f:I→X→ℝ} {a:I→ℝ} (h:∀i∈s,HI (f i) (a i)):HI (fun x=>∑i∈s,f i x) (∑i∈s,a i) := …  -- left out, as it's much like another proof
lemma hpos (h:∫x,f x=a) (p:0<a):HI f a := ⟨.of_integral_ne_zero (by linarith),h⟩
lemma HI.ae (h:HI f a) (e:∀ᵐx,f x=g x):HI g a := ⟨h.1.congr e,(integral_congr_ae e).symm.trans h.2⟩
lemma HI.mp (h:HI f a) {e:Y≃ᵐX} (m:MeasurePreserving e):HI (fun y=>f (e y)) a :=
 ⟨m.integrable_comp_of_integrable h.1,(m.integral_comp' f).trans h.2⟩
end
lemma ton {X Y:Type} [MeasurableSpace X] [MeasurableSpace Y] {μ:Measure X} {ν:Measure Y} [SFinite μ] [SFinite ν] {f:X×Y→ℝ} {g:X→ℝ} (m:Measurable f) (p:∀z,0≤f z) (h:∀ᵐx∂μ,Integrable (fun y=>f (x,y)) ν ∧ ∫y,f (x,y)∂ν=g x) (i:Integrable g μ):Integrable f (μ.prod ν) ∧ ∫z,f z∂μ.prod ν=∫x,g x∂μ := by
 have k:Integrable f (μ.prod ν) := (integrable_prod_iff m.aestronglyMeasurable).2 ⟨h.mono fun _ h=>h.1,i.congr (h.mono fun x h=>by simp only [norm_of_nonneg (p _),h.2])⟩
 exact ⟨k,(integral_prod _ k).trans (integral_congr_ae (h.mono fun _ h=>h.2))⟩
lemma HI.sh {f:Space→ℝ} {a} (h:HI f a) (P:Space):HI (fun x=>f (x-P)) a := ⟨h.1.comp_sub_right P,(integral_sub_right_eq_self f P).trans h.2⟩
lemma n3 (x:Space):‖x‖^2=x 0^2+x 1^2+x 2^2 := by simp [EuclideanSpace.norm_sq_eq,Fin.sum_univ_three]
def ga (a:ℝ) (A x:Space) := exp (-a*‖x-A‖^2)
lemma r32 {x:ℝ} (h:0≤x):x^(3/2:ℝ)=√x^3 := by rw [sqrt_eq_rpow,←rpow_natCast,←rpow_mul h];norm_num
lemma g0 {a:ℝ} (h:0<a):HI (fun x:Space=>exp (-a*‖x‖^2)) (√(π*(1/a))^3) := by
 refine hpos ?_ (by positivity)
 --> ⊢ ∫ (x : Space), rexp (-a * ‖x‖ ^ 2) = √(π * (1 / a)) ^ 3
 rw [GaussianFourier.integral_rexp_neg_mul_sq_norm h,←r32 (by positivity)];/-> ⊢ (π / a) ^ (↑(Module.finrank ℝ Space) / 2) = (π * (1 / a)) ^ (3 / 2) -/ simp [div_eq_mul_inv]
def mid (a b:ℝ) (A B:Space):Space := (a+b)⁻¹•(a•A+b•B)
lemma gp {a b:ℝ} (h:0<a) (k:0<b) (A B x):ga a A x*ga b B x=ga (a*b/(a+b)) B A*ga (a+b) (mid a b A B) x := by
 simp only [ga,←exp_add,n3,mid];congr 1;simp;field_simp;ring
def H (v:ℝ) (A x:Space) := ga (1/v) A x/√(π*v)^3
lemma Hn (v A x):0≤H v A x := by unfold H ga;/-> ⊢ 0 ≤ rexp (-(1 / v) * ‖x - A‖ ^ 2) / √(π * v) ^ 3 -/ positivity
lemma Hs (v A x):H v A x=H v x A := by simp [H,ga,norm_sub_rev]
lemma H1 {v:ℝ} (h:0<v) (A):HI (H v A) 1 :=
 (((g0 (one_div_pos.2 h)).sh A).mul (1/√(π*v)^3)).cg (fun x=>by unfold H ga;ring) (by rw [one_div_one_div];/-> ⊢ 1 / √(π * v) ^ 3 * √(π * v) ^ 3 = 1 -/ field_simp)
lemma HH {a b:ℝ} (h:0<a) (k:0<b) (A B):HI (fun x=>H a A x*H b B x) (H (b+a) B A) := by
 refine (((g0 (a:=1/a+1/b) (by positivity)).sh (mid (1/a) (1/b) A B)).mul (ga (1/(b+a)) B A/(√(π*a)^3*√(π*b)^3))).cg (fun x=>?_) ?_
 --> x : Space
 --> ⊢ ga (1 / (b + a)) B A / (√(π * a) ^ 3 * √(π * b) ^ 3) * rexp (-(1 / a + 1 / b) * ‖x - mid (1 / a) (1 / b) A B‖ ^ 2) = H a A x * H b B x
 · rw [H,H,div_mul_div_comm,gp (by positivity) (by positivity),show 1/a*(1/b)/(1/a+1/b)=1/(b+a) by field_simp];unfold ga;/-> ⊢ rexp (-(1 / (b + a)) * ‖A - B‖ ^ 2) / (√(π * a) ^ 3 * √(π * b) ^ 3) * … = rexp (-(1 / (b + a)) * ‖A - B‖ ^ 2) * rexp (-(1 / a + 1 / b) * ‖x - mid (1 / a) (1 / b) A B‖ ^ 2) / (√(π * a) ^ 3 * √(π * b) ^ 3) -/ ring
 --> ⊢ ga (1 / (b + a)) B A / (√(π * a) ^ 3 * √(π * b) ^ 3) * √(π * (1 / (1 / a + 1 / b))) ^ 3 = H (b + a) B A
 · rw [show π*(1/(1/a+1/b))=(π*a)*(π*b)/(π*(b+a)) by field_simp,sqrt_div (by positivity),sqrt_mul (x:=π*a) (by positivity),H];/-> ⊢ … * (√(π * a) * √(π * b) / √(π * (b + a))) ^ 3 = ga (1 / (b + a)) B A / √(π * (b + a)) ^ 3 -/ field_simp
lemma sb (A B:Space) {s:Set ℝ} (m:MeasurableSet s) (p:∀t∈s,0<t):∫v in (fun t:ℝ=>(t^2)⁻¹)''s,π*H v A B=2/√π*∫t in s,exp (-‖B-A‖^2*t^2) := by
 rw [integral_image_eq_integral_abs_deriv_smul m (f':=fun t=> -(2/t^3)),←integral_const_mul]
 --> ⊢ ∫ (x : ℝ) in s, |(-(2 / x ^ 3))| • (π * H (x ^ 2)⁻¹ A B) = ∫ (a : ℝ) in s, 2 / √π * rexp (-‖B - A‖ ^ 2 * a ^ 2)
 · refine setIntegral_congr_fun m fun t h=>?_
   --> t : ℝ;  h : t ∈ s  ⊢ |(-(2 / t ^ 3))| • (π * H (t ^ 2)⁻¹ A B) = 2 / √π * rexp (-‖B - A‖ ^ 2 * t ^ 2)
   have:=p t h
   --> this : 0 < t
   simp only [H,ga,abs_neg,smul_eq_mul,one_div,inv_inv]
   --> ⊢ |2 / t ^ 3| * (π * (rexp (-t ^ 2 * ‖B - A‖ ^ 2) / √(π * (t ^ 2)⁻¹) ^ 3)) = …
   rw [abs_of_pos (by positivity),sqrt_mul pi_pos.le,sqrt_inv,sqrt_sq this.le];field_simp;/-> ⊢ π = √π ^ 2 -/ rw [sq_sqrt pi_pos.le]
 --> ⊢ ∀ x ∈ s, HasDerivWithinAt (fun t => (t ^ 2)⁻¹) (-(2 / x ^ 3)) s x
 · intro t h;have:=p t h
   --> t : ℝ;  h : t ∈ s;  this : 0 < t  ⊢ HasDerivWithinAt (fun t => (t ^ 2)⁻¹) (-(2 / t ^ 3)) s t
   exact (((hasDerivAt_pow 2 t).inv (by positivity)).congr_deriv (by norm_num;field_simp)).hasDerivWithinAt
 --> ⊢ Set.InjOn (fun t => (t ^ 2)⁻¹) s
 · intro a h b k e;/-> a : ℝ;  h : a ∈ s;  b : ℝ;  k : b ∈ s;  e : (fun t => (t ^ 2)⁻¹) a = (fun t => (t ^ 2)⁻¹) b  ⊢ a = b -/ exact (sq_eq_sq₀ (p a h).le (p b k).le).1 (inv_injective e)
def K (a:ℝ) (A B:Space) := ∫v in Set.Ioi a,π*H v A B
lemma K0 (A B):K 0 A B=1/‖B-A‖ := by
 have e:(fun t:ℝ=>(t^2)⁻¹)''Set.Ioi 0=Set.Ioi 0 := by
  ext v;simp only [Set.mem_image,Set.mem_Ioi];constructor
  --> v : ℝ  ⊢ (∃ x, 0 < x ∧ (x ^ 2)⁻¹ = v) → 0 < v
  · rintro ⟨t,h,rfl⟩;/-> t : ℝ;  h : 0 < t  ⊢ 0 < (t ^ 2)⁻¹ -/ positivity
  --> v : ℝ  ⊢ 0 < v → ∃ x, 0 < x ∧ (x ^ 2)⁻¹ = v
  · intro h;/-> h : 0 < v -/ exact ⟨(√v)⁻¹,by positivity,by simp [h.le]⟩
 rw [K,←e,sb A B measurableSet_Ioi fun _ h=>h,integral_gaussian_Ioi,sqrt_div pi_pos.le,sqrt_sq (norm_nonneg _)];/-> ⊢ 2 / √π * (√π / ‖B - A‖ / 2) = 1 / ‖B - A‖ -/ field_simp
lemma Ka {a:ℝ} (h:0<a) (A B):K a A B=KK a (‖B-A‖^2) := by
 have e:(fun t:ℝ=>(t^2)⁻¹)''Set.Ioo 0 (√a)⁻¹=Set.Ioi a := by
  ext v;simp only [Set.mem_image,Set.mem_Ioi,Set.mem_Ioo];constructor
  --> v : ℝ  ⊢ (∃ x, (0 < x ∧ x < (√a)⁻¹) ∧ (x ^ 2)⁻¹ = v) → a < v
  · rintro ⟨t,⟨p,q⟩,rfl⟩
    --> t : ℝ;  p : 0 < t;  q : t < (√a)⁻¹  ⊢ a < (t ^ 2)⁻¹
    calc a=((√a)⁻¹^2)⁻¹ := by simp [h.le]
     _<_ := by gcongr
  --> v : ℝ  ⊢ a < v → ∃ x, (0 < x ∧ x < (√a)⁻¹) ∧ (x ^ 2)⁻¹ = v
  · intro k;have:=h.trans k;/-> k : a < v;  this : 0 < v -/ exact ⟨(√v)⁻¹,⟨by positivity,by gcongr⟩,by simp [this.le]⟩
 rw [K,←e,sb A B measurableSet_Ioo fun _ h=>h.1,←integral_Ioc_eq_integral_Ioo,←intervalIntegral.integral_of_le (by positivity)]
 --> ⊢ 2 / √π * ∫ (x : ℝ) in 0..(√a)⁻¹, rexp (-‖B - A‖ ^ 2 * x ^ 2) = KK a (‖B - A‖ ^ 2)
 have:boys 0 (‖B-A‖^2/a)=∫t in (0:ℝ)..1,exp (-‖B-A‖^2*(t/√a)^2) := by
  unfold boys;congr 1;ext t;simp [div_pow,h.le];/-> t : ℝ  ⊢ ‖B - A‖ ^ 2 / a * t ^ 2 = ‖B - A‖ ^ 2 * (t ^ 2 / a) -/ ring
 rw [KK,this,intervalIntegral.integral_comp_div (fun t=>exp (-‖B-A‖^2*t^2)) (by positivity),sqrt_mul pi_pos.le];simp only [zero_div,one_div,smul_eq_mul];/-> ⊢ … = 2 / (√π * √a) * (√a * ∫ (x : ℝ) in 0..(√a)⁻¹, rexp (-‖B - A‖ ^ 2 * x ^ 2)) -/ field_simp
lemma Kp {a:ℝ} (h:0<a) (A B):0<K a A B := by
 rw [Ka h,KK];refine mul_pos (by positivity) ?_
 --> ⊢ 0 < boys 0 (‖B - A‖ ^ 2 / a)
 exact intervalIntegral.intervalIntegral_pos_of_pos (Continuous.intervalIntegrable (by fun_prop) _ _) (fun x=>by simp [exp_pos]) one_pos
lemma HK {a b:ℝ} (h:0<a) (k:0≤b) (A B):HI (fun x=>H a A x*K b B x) (K (b+a) B A) := by
 have e:∫v in Set.Ioi b,π*H (v+a) B A=K (b+a) B A := by
  have:=(measurePreserving_add_right volume a).setIntegral_preimage_emb (measurableEmbedding_addRight a) (fun v=>π*H v B A) (Set.Ioi (b+a))
  --> this : ∫ (x : ℝ) in (fun x => x + a) ⁻¹' Set.Ioi (b + a), π * H (x + a) B A = ∫ (y : ℝ) in Set.Ioi (b + a), π * H y B A
  simpa [K] using this
 have p:=Kp (a:=b+a) (by positivity) B A
 --> p : 0 < K (b + a) B A
 have t:=ton (μ:=volume.restrict (Set.Ioi b)) (ν:=volume) (f:=fun z:ℝ×Space=>π*(H a A z.2*H z.1 B z.2)) (g:=fun v=>π*H (v+a) B A) (by unfold H ga;fun_prop) (fun z=>by unfold H ga;positivity) ((ae_restrict_mem measurableSet_Ioi).mono fun v q=>(HH h (k.trans_lt q) A B).mul π) (.of_integral_ne_zero (by linarith))
 --> t : Integrable (fun z => π * (H a A z.2 * H z.1 B z.2)) ((volume.restrict (Set.Ioi b)).prod volume) ∧ ∫ (z : ℝ × Space), π * (H a A z.2 * H z.1 B z.2) ∂(volume.restrict (Set.Ioi b)).prod volume = ∫ (x : ℝ) in Set.Ioi b, π * H (x + a) B A
 refine hpos ?_ p
 --> ⊢ ∫ (x : Space), H a A x * K b B x = K (b + a) B A
 rw [←e,←t.2,integral_prod_symm _ t.1];/-> ⊢ ∫ (x : Space), H a A x * K b B x = ∫ (y : Space), ∫ (x : ℝ) in Set.Ioi b, π * (H a A (x, y).2 * H (x, y).1 B (x, y).2) -/ simp only [K,integral_const_mul,mul_left_comm (H a A _) π]
lemma HC {a:ℝ} (h:0<a) (A B):HI (fun x=>H a A x/‖x-B‖) (K a B A) :=
 (HK h le_rfl A B).cg (fun x=>by rw [K0];ring) (by simp)
lemma HE {a b:ℝ} (h:0<a) (k:0<b) (A B):HI (fun z:Space×Space=>H a A z.1*(H b B z.2/‖z.2-z.1‖)) (KK (a+b) (‖A-B‖^2)) := by
 have i:=HK h k.le A B
 --> i : HI (fun x => H a A x * K b B x) (K (b + a) B A)
 rw [←Ka (by positivity),add_comm,←i.2]
 --> ⊢ HI (fun z => H a A z.1 * (H b B z.2 / ‖z.2 - z.1‖)) (∫ (x : Space), (fun x => H a A x * K b B x) x)
 exact ton (by unfold H ga;fun_prop) (fun z=>by unfold H ga;positivity) (.of_forall fun x=>((HC k B x).mul (H a A x)).cg (fun _=>rfl) (by simp only [K,Hs _ x B])) i.1
lemma g2 {a:ℝ} (h:0<a):HI (fun x:Space=>‖x‖^2*exp (-a*‖x‖^2)) (3/(2*a)*√(π*(1/a))^3) := …  -- left out, as it's much like another proof
lemma g1 {a:ℝ} (h:0<a) (k):HI (fun x:Space=>x k*exp (-a*‖x‖^2)) 0 := by
 constructor
 --> ⊢ Integrable (fun x => x.ofLp k * rexp (-a * ‖x‖ ^ 2)) volume
 · refine ((g0 h).add (g2 h)).1.mono' (Continuous.aestronglyMeasurable (by fun_prop)) (.of_forall fun x=>?_)
   --> x : Space  ⊢ ‖x.ofLp k * rexp (-a * ‖x‖ ^ 2)‖ ≤ rexp (-a * ‖x‖ ^ 2) + ‖x‖ ^ 2 * rexp (-a * ‖x‖ ^ 2)
   have:‖x k‖≤1+‖x‖^2 := by nlinarith [PiLp.norm_apply_le x k,sq_nonneg (‖x‖-1)]
   rw [norm_mul,norm_of_nonneg (exp_pos _).le];/-> ⊢ ‖x.ofLp k‖ * rexp (-a * ‖x‖ ^ 2) ≤ rexp (-a * ‖x‖ ^ 2) + ‖x‖ ^ 2 * rexp (-a * ‖x‖ ^ 2) -/ nlinarith [exp_pos (-a*‖x‖^2)]
 --> ⊢ ∫ (x : Space), (fun x => x.ofLp k * rexp (-a * ‖x‖ ^ 2)) x = 0
 · have:=integral_neg_eq_self (fun x:Space=>x k*exp (-a*‖x‖^2)) volume
   --> this : ∫ (x : Space), (-x).ofLp k * rexp (-a * ‖-x‖ ^ 2) = ∫ (x : Space), x.ofLp k * rexp (-a * ‖x‖ ^ 2)
   simp [integral_neg] at this ⊢;/-> this : -∫ (a_1 : Space), a_1.ofLp k * rexp (-(a * ‖a_1‖ ^ 2)) = ∫ (x : Space), x.ofLp k * rexp (-(a * ‖x‖ ^ 2))  ⊢ ∫ (x : Space), x.ofLp k * rexp (-(a * ‖x‖ ^ 2)) = 0 -/ linarith
def dg (a:ℝ) (A:Space) (k:Fin 3) (x:Space) := -2*a*(x k-A k)*ga a A x
lemma gT {a b:ℝ} (h:0<a) (k:0<b) (A B):HI (fun x=>∑k,dg a A k x*dg b B k x/2) (ga (a*b/(a+b)) B A*√(π*(1/(a+b)))^3*(a*b/(a+b))*(3-2*(a*b/(a+b))*‖A-B‖^2)) := by
 have p:=add_pos h k
 --> p : 0 < a + b
 refine (((((g2 p).add (HS univ fun k _=>(g1 p k).mul (2*mid a b A B k-A k-B k))).sub ((g0 p).mul (a*b/(a+b)^2*‖A-B‖^2))).sh (mid a b A B)).mul (2*a*b*ga (a*b/(a+b)) B A)).cg (fun x=>?_) (by simp only [mul_zero,sum_const_zero];field_simp;/-> ⊢ ga (a * b / (a + b)) B A * ((a + b) * (3 * √(π / (a + b)) ^ 3 + 2 * (a + b) * 0) - 2 * a * b * √(π / (a + b)) ^ 3 * ‖A - B‖ ^ 2) = ga (a * b / (a + b)) B A * √(π / (a + b)) ^ 3 * ((a + b) * 3 - 2 * a * b * ‖A - B‖ ^ 2) -/ ring)
 --> x : Space
 --> ⊢ 2 * a * b * ga (a * b / (a + b)) B A * (‖x - mid a b A B‖ ^ 2 * rexp (-(a + b) * ‖x - mid a b A B‖ ^ 2) + ∑ i, (2 * (mid a b A B).ofLp i - A.ofLp i - B.ofLp i) * ((x - mid a b A B).ofLp i * rexp (-(a + b) * ‖x - mid a b A B‖ ^ 2)) - a * b / (a + b) ^ 2 * ‖A - B‖ ^ 2 * rexp (-(a + b) * ‖x - mid a b A B‖ ^ 2)) = ∑ k, dg a A k x * dg b B k x / 2
 trans 2*a*b*(∑k,(x k-A k)*(x k-B k))*(ga a A x*ga b B x)
 --> ⊢ … = (2 * a * b * ∑ k, (x.ofLp k - A.ofLp k) * (x.ofLp k - B.ofLp k)) * (ga a A x * ga b B x)
 · rw [gp h k,←ga];generalize ga (a+b) _ x=u
   --> u : ℝ
   --> ⊢ … * (‖x - mid a b A B‖ ^ 2 * u + ∑ i, … * ((x - mid a b A B).ofLp i * u) - a * b / (a + b) ^ 2 * ‖A - B‖ ^ 2 * u) = … * (ga (a * b / (a + b)) B A * u)
   simp only [n3,Fin.sum_univ_three];simp [mid];field_simp;ring
 --> ⊢ (2 * a * b * ∑ k, (x.ofLp k - A.ofLp k) * (x.ofLp k - B.ofLp k)) * (ga a A x * ga b B x) = ∑ k, dg a A k x * dg b B k x / 2
 · simp only [dg,Fin.sum_univ_three];ring
abbrev Cf := Fin 14→Space
lemma HP {n} {f:Fin n→Space→ℝ} {a:Fin n→ℝ} (h:∀i,HI (f i) (a i)):HI (fun x:Fin n→Space=>∏i,f i (x i)) (∏i,a i) := …  -- left out, as it's much like another proof
lemma pe {n} (i:Fin (n+1)) (f:Fin (n+1)→ℝ):∏k∈univ.erase i,f k=∏k,f (i.succAbove k) := by
 rw [Fin.univ_succAbove n i,erase_cons,Finset.prod_map];rfl
lemma HI.pr {X Y:Type} [MeasureSpace X] [MeasureSpace Y] [SFinite (volume:Measure X)] [SFinite (volume:Measure Y)] {f:X→ℝ} {g:Y→ℝ} {a b} (h:HI f a) (k:HI g b):HI (fun z:X×Y=>f z.1*g z.2) (a*b) := ⟨h.1.mul_prod k.1,by rw [←h.2,←k.2];exact integral_prod_mul f g⟩
lemma P1 {f:Fin 14→Space→ℝ} {a:Fin 14→ℝ} (h:∀i,HI (f i) (a i)) (i) {g:Space→ℝ} {b} (k:HI g b):HI (fun x:Cf=>g (x i)*∏k∈univ.erase i,f k (x k)) (b*∏k∈univ.erase i,a k) := …  -- left out, as it's much like another proof
lemma P2 {f:Fin 14→Space→ℝ} {a:Fin 14→ℝ} (h:∀i,HI (f i) (a i)) {i j} (n:j≠i) {g:Space×Space→ℝ} {b} (k:HI g b):HI (fun x:Cf=>g (x i,x j)*∏k∈(univ.erase i).erase j,f k (x k)) (b*∏k∈(univ.erase i).erase j,a k) := by
 obtain ⟨j,rfl⟩:=Fin.exists_succAbove_eq n
 --> j : Fin 13;  n : i.succAbove j ≠ i
 --> ⊢ HI (fun x => g (x i, x (i.succAbove j)) * ∏ k ∈ (univ.erase i).erase (i.succAbove j), f k (x k)) (b * ∏ k ∈ (univ.erase i).erase (i.succAbove j), a k)
 have e (f:Fin 14→ℝ):∏k∈(univ.erase i).erase (i.succAbove j),f k=∏k,f (i.succAbove (j.succAbove k)) := by
  rw [Fin.univ_succAbove 13 i,erase_cons];erw [←map_erase i.succAboveEmb,Finset.prod_map,pe];/-> ⊢ ∏ k, f (i.succAboveEmb (j.succAbove k)) = ∏ k, f (i.succAbove (j.succAbove k)) -/ rfl
 simp only [e]
 --> ⊢ HI (fun x => g (x i, x (i.succAbove j)) * ∏ k, f (i.succAbove (j.succAbove k)) (x (i.succAbove (j.succAbove k)))) (b * ∏ k, a (i.succAbove (j.succAbove k)))
 have u:=(k.pr (HP fun k=>h (i.succAbove (j.succAbove k)))).mp (MeasurePreserving.symm _ volume_preserving_prodAssoc)
 --> u : HI (fun y => g (MeasurableEquiv.prodAssoc.symm y).1 * ∏ i_1, f (i.succAbove (j.succAbove i_1)) ((MeasurableEquiv.prodAssoc.symm y).2 i_1)) (b * ∏ i_1, a (i.succAbove (j.succAbove i_1)))
 have v:=u.mp (e:=(MeasurableEquiv.refl Space).prodCongr (MeasurableEquiv.piFinSuccAbove (fun _=>Space) j)) ((MeasurePreserving.id volume).prod (volume_preserving_piFinSuccAbove (fun _=>Space) j))
 --> v : HI (fun y => g (MeasurableEquiv.prodAssoc.symm (((MeasurableEquiv.refl Space).prodCongr (MeasurableEquiv.piFinSuccAbove (fun x => Space) j)) y)).1 * ∏ i_1, f (i.succAbove (j.succAbove i_1)) ((MeasurableEquiv.prodAssoc.symm (((MeasurableEquiv.refl Space).prodCongr (MeasurableEquiv.piFinSuccAbove (fun x => Space) j)) y)).2 i_1)) (b * ∏ i_1, a (i.succAbove (j.succAbove i_1)))
 exact v.mp (volume_preserving_piFinSuccAbove (fun _=>Space) i)
abbrev Pm := Equiv.Perm (Fin 14)
def G:Finset Pm := @Finset.filter _ (fun s=>∀i,(s i).val/7=i.val/7) (Classical.decPred _) (@univ _ (Fintype.ofFinite _))
lemma mG (s):s∈G↔∀i,(s i).val/7=i.val/7 := by simp only [G,@mem_filter _ _ (Classical.decPred _),@mem_univ _ (Fintype.ofFinite _),true_and]
attribute [irreducible] G
def sg (s:Pm):ℝ := ((Equiv.Perm.sign s:ℤ):ℝ)
lemma sg2 (s):sg s*sg s=1 := by unfold sg;rcases Int.units_eq_one_or (Equiv.Perm.sign s) with h|h <;> simp [h]
lemma sgs (s) {i j} (h:i≠j):sg (s*Equiv.swap i j)= -sg s := by simp [sg,h]
lemma Gs {s} (h:s∈G) (i j):s*Equiv.swap i j∈G↔i.val/7=j.val/7 := by
 rw [mG] at *;simp only [Equiv.Perm.mul_apply,h]
 exact ⟨fun h=>by simpa using h j,fun h k=>by grind⟩
lemma two (s t:Pm) (i j) (h:∀k,k≠i→k≠j→s k=t k):t=s∨t=s*Equiv.swap i j := by
 obtain ⟨a,p⟩:=s.surjective (t i)
 obtain ⟨b,q⟩:=s.surjective (t j)
 have u:=t.injective
 have:a=i∨a=j := by grind
 have:b=i∨b=j := by grind
 by_cases a=i
 · left;apply Equiv.ext;intro k;grind
 · right;apply Equiv.ext;intro k;rw [Equiv.Perm.mul_apply];grind
def de (a b:Fin 14):ℝ := if a=b then 1 else 0
lemma S1 {s} (h:s∈G) (i) (b:Pm→ℝ):∑t∈G,sg s*sg t*(b t*∏k∈univ.erase i,de (s k) (t k))=b s := by
 rw [sum_eq_single_of_mem s h]
 --> ⊢ sg s * sg s * (b s * ∏ k ∈ univ.erase i, de (s k) (s k)) = b s
 · simp [sg2,de]
 --> ⊢ ∀ b_1 ∈ G, b_1 ≠ s → sg s * sg b_1 * (b b_1 * ∏ k ∈ univ.erase i, de (s k) (b_1 k)) = 0
 intro t _ n
 --> t : Pm;  a✝ : t ∈ G;  n : t ≠ s  ⊢ sg s * sg t * (b t * ∏ k ∈ univ.erase i, de (s k) (t k)) = 0
 obtain ⟨k,p,q⟩:∃k,k≠i∧s k≠t k := by
  by_contra! c;/-> c : ∀ (k : Fin 14), k ≠ i → s k = t k  ⊢ False -/ exact (two s t i i fun k h _=>c k h).elim n fun e=>n (by rw [e,Equiv.swap_self];/-> e : t = s * Equiv.swap i i  ⊢ s * Equiv.refl (Fin 14) = s -/ rfl)
 rw [prod_eq_zero (i:=k) (by simp [p]) (by simp [de,q])];/-> ⊢ sg s * sg t * (b t * 0) = 0 -/ simp
lemma S2 {s} (h:s∈G) {i j} (n:i≠j) (b:Pm→ℝ):∑t∈G,sg s*sg t*(b t*∏k∈(univ.erase i).erase j,de (s k) (t k))=b s-if i.val/7=j.val/7 then b (s*Equiv.swap i j) else 0 := by
 have N:s≠s*Equiv.swap i j := by simp [n]
 trans ∑t∈G,((if t=s then b t else 0)-if t=s*Equiv.swap i j then b t else 0)
 swap;/-> ⊢ ∑ t ∈ G, ((if t = s then b t else 0) - if t = s * Equiv.swap i j then b t else 0) = … -/ simp only [sum_sub_distrib,sum_ite_eq',h,Gs h,if_true]
 --> ⊢ … = ∑ t ∈ G, ((if t = s then b t else 0) - if t = s * Equiv.swap i j then b t else 0)
 refine sum_congr rfl fun t _=>?_
 --> t : Pm;  x✝ : t ∈ G  ⊢ … = (if t = s then b t else 0) - …
 by_cases p:t=s
 --> p : t = s
 · rw [p,if_neg N];/-> ⊢ sg s * sg s * (b s * ∏ k ∈ (univ.erase i).erase j, de (s k) (s k)) = (if s = s then b s else 0) - 0 -/ simp [sg2,de]
 --> p : ¬t = s
 by_cases q:t=s*Equiv.swap i j
 --> q : t = s * Equiv.swap i j
 · rw [if_neg p,if_pos q,q,sgs s n,prod_eq_one];/-> ⊢ sg s * -sg s * (b (s * Equiv.swap i j) * 1) = 0 - b (s * Equiv.swap i j) -/ simp [sg2]
   --> ⊢ ∀ x ∈ (univ.erase i).erase j, de (s x) ((s * Equiv.swap i j) x) = 1
   intro k m;simp at m;/-> k : Fin 14;  m : ¬k = j ∧ ¬k = i  ⊢ de (s k) ((s * Equiv.swap i j) k) = 1 -/ simp [de,Equiv.swap_apply_def,m]
 --> q : ¬t = s * Equiv.swap i j
 obtain ⟨k,u,v,w⟩:∃k,k≠i∧k≠j∧s k≠t k := by by_contra! c;/-> c : ∀ (k : Fin 14), k ≠ i → k ≠ j → s k = t k  ⊢ False -/ exact (two s t i j c).elim p q
 rw [prod_eq_zero (i:=k) (by simp [u,v]) (by simp [de,w])];/-> ⊢ sg s * sg t * (b t * 0) = (if t = s then b t else 0) - if t = s * Equiv.swap i j then b t else 0 -/ simp [p,q]
lemma sqs (u:Pm→ℝ):(∑s∈G,sg s*u s)^2=∑s∈G,∑t∈G,sg s*sg t*(u s*u t) := by
 rw [sq,sum_mul_sum];congr! 2;/-> x✝¹ : Pm;  a✝¹ : x✝¹ ∈ G;  x✝ : Pm;  a✝ : x✝ ∈ G  ⊢ sg x✝¹ * u x✝¹ * (sg x✝ * u x✝) = sg x✝¹ * sg x✝ * (u x✝¹ * u x✝) -/ ring
section
variable {E:Type} [NormedAddCommGroup E] [NormedSpace ℝ E]
abbrev LD (f:E→ℝ) (x v:E) (d:ℝ) := HasDerivAt (fun t:ℝ=>f (x+t•v)) d 0
lemma ld {f:E→ℝ} (h:Differentiable ℝ f) (x v):LD f x v (fderiv ℝ f x v) := (h x).hasFDerivAt.hasLineDerivAt v
lemma fd {f:E→ℝ} (h:Differentiable ℝ f) {x v d} (k:LD f x v d):fderiv ℝ f x v=d := (ld h x v).unique k
end
abbrev ek (k:Fin 3):Space := EuclideanSpace.single k 1
lemma ldn (A x:Space) (k):LD (fun x=>‖x-A‖^2) x (ek k) (2*(x k-A k)) :=
 ((((hasDerivAt_id (0:ℝ)).smul_const (ek k)).const_add x).sub_const A).norm_sq.congr_deriv (by simp [EuclideanSpace.inner_single_right])
def vc (f:ℕ→ℝ):Space := !₂[f 0,f 1,f 2]
def R (m:ℕ) := vc (RR m)
lemma vn (f g):‖vc f-vc g‖^2=∑k∈range 3,(f k-g k)^2 := by rw [n3];simp [vc,sum_range_succ]
lemma nu:nuclei=(List.range 7).map fun m=>(ZZ m,R m) := by norm_num [nuclei,List.range_succ,ZZ,R,RR,vc]
lemma nr:nuclearRepulsion nuclei=NR := by
 simp only [NR,←vn,sqrt_sq (norm_nonneg _)];simp [nu,List.range_succ,nuclearRepulsion,sum_range_succ,R];ring
def At (x:Space) := ∑m∈range 7,ZZ m/‖x-R m‖
abbrev M := molecule 14 7 nuclei
lemma pot (x:Cf):M.potential x=(∑i,∑j,1/‖x j-x i‖)/2-∑i,At (x i)+NR := …  -- left out, as it's much like another proof
def ip (u v:ℕ→ℝ) := ∑a∈range 66,∑b∈range 66,u a*v b*SS a b
lemma sse (a b):SS a b=ga (al a*al b/(al a+al b)) (vc (ce b)) (vc (ce a))*√(π*(1/(al a+al b)))^3 := by rw [ga,vn];/-> ⊢ SS a b = rexp (-(al a * al b / (al a + al b)) * ∑ k ∈ range 3, (ce a k - ce b k) ^ 2) * √(π * (1 / (al a + al b))) ^ 3 -/ rfl
lemma ips (u v):ip u v=ip v u := by
 unfold ip;rw [sum_comm];congr! 2;simp only [sse,ga];rw [norm_sub_rev];/-> x✝¹ : ℕ;  a✝¹ : x✝¹ ∈ range 66;  x✝ : ℕ;  a✝ : x✝ ∈ range 66  ⊢ u x✝ * v x✝¹ * (rexp (-(al x✝ * al x✝¹ / (al x✝ + al x✝¹)) * ‖vc (ce x✝¹) - vc (ce x✝)‖ ^ 2) * √(π * (1 / (al x✝ + al x✝¹))) ^ 3) = v x✝¹ * u x✝ * (rexp (-(al x✝¹ * al x✝ / (al x✝¹ + al x✝)) * ‖vc (ce x✝¹) - vc (ce x✝)‖ ^ 2) * √(π * (1 / (al x✝¹ + al x✝))) ^ 3) -/ ring_nf
lemma ipd (u v c):ip (fun a=>u a/c) v=ip u v/c := by simp only [ip,sum_div];congr! 2;/-> x✝¹ : ℕ;  a✝¹ : x✝¹ ∈ range 66;  x✝ : ℕ;  a✝ : x✝ ∈ range 66  ⊢ u x✝¹ / c * v x✝ * SS x✝¹ x✝ = u x✝¹ * v x✝ * SS x✝¹ x✝ / c -/ ring
lemma ipl (u v) (n) (c:ℕ→ℝ) (w:ℕ→ℕ→ℝ):ip (fun a=>u a-∑j∈range n,c j*w j a) v=ip u v-∑j∈range n,c j*ip (w j) v := by
 simp only [ip,sub_mul,sum_sub_distrib,sum_mul,mul_sum,mul_assoc];congr 1
 --> ⊢ ∑ x ∈ range 66, ∑ x_1 ∈ range 66, ∑ x_2 ∈ range n, c x_2 * (w x_2 x * (v x_1 * SS x x_1)) = ∑ x ∈ range n, ∑ x_1 ∈ range 66, ∑ i ∈ range 66, c x * (w x x_1 * (v i * SS x_1 i))
 rw [sum_comm (s:=range n)];/-> ⊢ … = ∑ y ∈ range 66, ∑ x ∈ range n, ∑ i ∈ range 66, c x * (w x y * (v i * SS y i)) -/ exact sum_congr rfl fun _ _=>sum_comm
lemma Cst {n i} (h:i<n):CC n i=CC (i+1) i := by
 induction n,h using Nat.le_induction with
 --> ⊢ CC i.succ i = CC (i + 1) i
 | base=>rfl
 --> h : i.succ ≤ n;  e : CC n i = CC (i + 1) i  ⊢ CC (n + 1) i = CC (i + 1) i
 | succ n h e=>rw [←e];ext a;rw [CC];/-> a : ℕ  ⊢ (long) -/ simp [show i≠n by omega]
lemma orth (F:Facts) (i):i<7→∀j≤ i,ip (CC 7 i) (CC 7 j)=if i=j then 1 else 0 := by
 induction i using Nat.strong_induction_on with | _ i ih=>
 --> ih : ∀ m < i, m < 7 → ∀ j ≤ m, ip (CC 7 m) (CC 7 j) = if m = j then 1 else 0
 intro h j l
 --> h : i < 7;  j : ℕ;  l : j ≤ i
 let r:=fun a=>co i a-∑j∈range i,ip (co i) (CC i j)*CC i j a
 have e:CC 7 i=fun a=>r a/√(ip r r) := by rw [Cst h];ext a;rw [CC];simp [r,ip]
 rcases l.eq_or_lt with rfl|l
 --> ih : ∀ m < j, m < 7 → ∀ j ≤ m, ip (CC 7 m) (CC 7 j) = if m = j then 1 else 0;  h : j < 7;  l : j ≤ j
 --> e : CC 7 j = fun a => r a / √(ip r r)  ⊢ ip (CC 7 j) (CC 7 j) = if j = j then 1 else 0
 · have p:0< ip (CC 7 j) (CC 7 j):=F.2.1 j h
   rw [e,ipd,ips,ipd,div_div] at p ⊢
   --> p : 0 < ip r r / (√(ip r r) * √(ip r r))  ⊢ ip r r / (√(ip r r) * √(ip r r)) = if j = j then 1 else 0
   have q:0< ip r r := by by_contra! c;/-> c : ip r r ≤ 0  ⊢ False -/ simp [sqrt_eq_zero_of_nonpos c] at p
   simp [mul_self_sqrt q.le,q.ne']
 --> l : j < i
 have o:∀k∈range i,ip (CC i k) (CC 7 j)=if k=j then 1 else 0 := by
  intro k m;rw [mem_range] at m;rw [Cst m,←Cst (m.trans h)]
  --> k : ℕ;  m : k < i  ⊢ ip (CC 7 k) (CC 7 j) = if k = j then 1 else 0
  rcases le_total j k with c|c
  --> c : j ≤ k
  · exact ih k m (by omega) j c
  --> c : k ≤ j
  · rw [ips,ih j l (by omega) k c];/-> ⊢ (if j = k then 1 else 0) = if k = j then 1 else 0 -/ simp only [eq_comm]
 have:ip r (CC 7 j)=0 := by
  rw [ipl,sum_congr rfl fun k m=>by rw [o k m]];/-> ⊢ (ip (co i) (CC 7 j) - ∑ k ∈ range i, ip (co i) (CC i k) * if k = j then 1 else 0) = 0 -/ simp [l,Cst l,Cst (l.trans h)]
 rw [e,ipd,this];/-> ⊢ 0 / √(ip r r) = if i = j then 1 else 0 -/ simp [l.ne']
def bg (a:ℕ) := ga (al a) (vc (ce a))
def ob (i:ℕ) (x:Space) := ∑a∈range 66,CC 7 i a*bg a x
def od (i:ℕ) (k:Fin 3) (x:Space) := ∑a∈range 66,CC 7 i a*dg (al a) (vc (ce a)) k x
lemma oo (i j x):ob i x*ob j x=∑a∈range 66,∑b∈range 66,DD i j a b*(bg a x*bg b x) := by
 simp only [ob,sum_mul_sum,DD];congr! 2;/-> a✝¹ : x✝¹ ∈ range 66;  a✝ : x✝ ∈ range 66  ⊢ CC 7 i x✝¹ * bg x✝¹ x * (CC 7 j x✝ * bg x✝ x) = CC 7 i x✝¹ * CC 7 j x✝ * (bg x✝¹ x * bg x✝ x) -/ ring
lemma bb {a b} (h:0<al a) (k:0<al b) (x):bg a x*bg b x=SS a b*H (1/(al a+al b)) (vc (PP a b)) x := by
 have:mid (al a) (al b) (vc (ce a)) (vc (ce b))=vc (PP a b) := by ext i;/-> i : Fin 3  ⊢ (mid (al a) (al b) (vc (ce a)) (vc (ce b))).ofLp i = (vc (PP a b)).ofLp i -/ fin_cases i <;> simp [mid,vc,PP] <;> ring
 rw [bg,bg,gp h k,this,sse,H,one_div_one_div];/-> ⊢ ga (al a * al b / (al a + al b)) (vc (ce b)) (vc (ce a)) * ga (al a + al b) (vc (PP a b)) x = ga (al a * al b / (al a + al b)) (vc (ce b)) (vc (ce a)) * √(π * (1 / (al a + al b))) ^ 3 * (ga (al a + al b) (vc (PP a b)) x / √(π * (1 / (al a + al b))) ^ 3) -/ field_simp
lemma HD (F:Facts) {X:Type} [MeasureSpace X] (i j) {f:ℕ→ℕ→X→ℝ} {v:ℕ→ℕ→ℝ} (h:∀a b,0<al a→0<al b→HI (f a b) (v a b)):HI (fun x=>∑a∈range 66,∑b∈range 66,DD i j a b*f a b x) (∑a∈range 66,∑b∈range 66,DD i j a b*v a b) :=
 HS _ fun a p=>HS _ fun b q=>(h a b (F.1 a (mem_range.1 p)) (F.1 b (mem_range.1 q))).mul _
lemma oS (F:Facts) (i j):HI (fun x=>ob i x*ob j x) (ip (CC 7 i) (CC 7 j)) := by
 simp only [oo];refine HD F i j fun a b h k=>?_
 --> a b : ℕ;  h : 0 < al a;  k : 0 < al b  ⊢ HI (fun x => bg a x * bg b x) (SS a b)
 exact ((H1 (by positivity) _).mul _).cg (fun x=>(bb h k x).symm) (mul_one _)
lemma oT (F:Facts) (i j):HI (fun x=>∑k,od i k x*od j k x/2) (T1 i j) := by
 refine (HD F i j fun a b h k=>gT h k (vc (ce a)) (vc (ce b))).cg (fun x=>?_) (by simp only [T1,TT,sse,vn,dd])
 --> x : Space
 --> ⊢ ∑ a ∈ range 66, ∑ b ∈ range 66, DD i j a b * ∑ k, dg (al a) (vc (ce a)) k x * dg (al b) (vc (ce b)) k x / 2 = ∑ k, od i k x * od j k x / 2
 simp only [od,Fin.sum_univ_three,sum_mul_sum,sum_div,←sum_add_distrib,DD];congr! 2;/-> a✝¹ : x✝¹ ∈ range 66;  a✝ : x✝ ∈ range 66  ⊢ (long) -/ ring
lemma oV (F:Facts) (i j):HI (fun x=>At x*(ob i x*ob j x)) (V1 i j) := by
 have e (x):At x*(ob i x*ob j x)=∑m∈range 7,ZZ m*(ob i x*ob j x/‖x-R m‖) := by rw [At,sum_mul];congr! 1;/-> a✝ : x✝ ∈ range 7  ⊢ ZZ x✝ / ‖x - R x✝‖ * (ob i x * ob j x) = ZZ x✝ * (ob i x * ob j x / ‖x - R x✝‖) -/ ring
 simp only [e];simp only [oo];simp only [sum_div,mul_div_assoc (DD _ _ _ _)]
 --> ⊢ HI (fun x => ∑ x_1 ∈ range 7, ZZ x_1 * ∑ x_2 ∈ range 66, ∑ x_3 ∈ range 66, DD i j x_2 x_3 * (bg x_2 x * bg x_3 x / ‖x - R x_1‖)) (V1 i j)
 refine HS _ fun m _=>HI.mul (HD F i j fun a b h k=>?_) _
 --> m : ℕ;  x✝ : m ∈ range 7;  a b : ℕ;  h : 0 < al a;  k : 0 < al b
 --> ⊢ HI (fun x => bg a x * bg b x / ‖x - R m‖) (SS a b * KK (1 / (al a + al b)) (∑ k ∈ range 3, (PP a b k - RR m k) ^ 2))
 have p:0<1/(al a+al b) := by positivity
 exact ((HC p (vc (PP a b)) (R m)).mul (SS a b)).cg (fun x=>by rw [bb h k];ring) (by rw [Ka p,R,vn])
lemma ee (a b c d):EE a b c d=E0 a b c d := by
 have s (a b):SS a b=SS b a := by simp only [sse,ga];rw [norm_sub_rev];/-> ⊢ rexp (-(al a * al b / (al a + al b)) * ‖vc (ce b) - vc (ce a)‖ ^ 2) * √(π * (1 / (al a + al b))) ^ 3 = rexp (-(al b * al a / (al b + al a)) * ‖vc (ce b) - vc (ce a)‖ ^ 2) * √(π * (1 / (al b + al a))) ^ 3 -/ ring_nf
 have p (a b k):PP a b k=PP b a k := by unfold PP;/-> ⊢ (al a * ce a k + al b * ce b k) / (al a + al b) = (al b * ce b k + al a * ce a k) / (al b + al a) -/ ring
 rw [EE,E1,if_pos ⟨min_le_max,min_le_max⟩]
 --> ⊢ E0 (min a b) (max a b) (min c d) (max c d) = E0 a b c d
 rcases le_total a b with h|h <;> rcases le_total c d with k|k <;> simp only [min_eq_left,min_eq_right,max_eq_left,max_eq_right,h,k,E0,s b a,s d c,p b a,p d c,add_comm (al b) (al a),add_comm (al d) (al c)]
lemma oJ (F:Facts) (i j k l):HI (fun z:Space×Space=>ob i z.1*ob j z.1*(ob k z.2*ob l z.2/‖z.2-z.1‖)) (JJ i j k l) := by
 have e (a b c d) (p:0<al a) (q:0<al b) (r:0<al c) (s:0<al d):HI (fun z:Space×Space=>bg a z.1*bg b z.1*(bg c z.2*bg d z.2/‖z.2-z.1‖)) (EE a b c d) :=
  ((HE (a:=1/(al a+al b)) (b:=1/(al c+al d)) (by positivity) (by positivity) (vc (PP a b)) (vc (PP c d))).mul (SS a b*SS c d)).cg (fun x=>by rw [bb p q,bb r s];ring) (by rw [vn,ee];/-> a b c d : ℕ;  p : 0 < al a;  q : 0 < al b;  r : 0 < al c;  s : 0 < al d  ⊢ SS a b * SS c d * KK (1 / (al a + al b) + 1 / (al c + al d)) (∑ k ∈ range 3, (PP a b k - PP c d k) ^ 2) = E0 a b c d -/ rfl)
 refine (HD F i j fun a b p q=>HD F k l fun c d r s=>e a b c d p q r s).cg (fun x=>?_) rfl
 --> x : Space × Space
 --> ⊢ ∑ a ∈ range 66, ∑ b ∈ range 66, DD i j a b * ∑ a_1 ∈ range 66, ∑ b_1 ∈ range 66, DD k l a_1 b_1 * (bg a x.1 * bg b x.1 * (bg a_1 x.2 * bg b_1 x.2 / ‖x.2 - x.1‖)) = ob i x.1 * ob j x.1 * (ob k x.2 * ob l x.2 / ‖x.2 - x.1‖)
 simp only [oo,sum_mul];simp only [sum_div,mul_sum];congr! 4;/-> a✝³ : x✝³ ∈ range 66;  a✝² : x✝² ∈ range 66;  a✝¹ : x✝¹ ∈ range 66;  a✝ : x✝ ∈ range 66  ⊢ DD i j x✝³ x✝² * (DD k l x✝¹ x✝ * (bg x✝³ x.1 * bg x✝² x.1 * (bg x✝¹ x.2 * bg x✝ x.2 / ‖x.2 - x.1‖))) = DD i j x✝³ x✝² * (bg x✝³ x.1 * bg x✝² x.1) * (DD k l x✝¹ x✝ * (bg x✝¹ x.2 * bg x✝ x.2) / ‖x.2 - x.1‖) -/ ring
def ps (x:Cf) := ∑s∈G,sg s*∏i,ob ((s i).val%7) (x i)
lemma psc:ContDiff ℝ (⊤:ℕ∞) ps := by unfold ps ob bg ga;simp only [n3];/-> ⊢ ContDiff ℝ ↑⊤ fun x => ∑ x_1 ∈ G, sg x_1 * ∏ x_2, ∑ x_3 ∈ range 66, CC 7 (↑(x_1 x_2) % 7) x_3 * rexp (-al x_3 * ((x x_2 - vc (ce x_3)).ofLp 0 ^ 2 + (x x_2 - vc (ce x_3)).ofLp 1 ^ 2 + (x x_2 - vc (ce x_3)).ofLp 2 ^ 2)) -/ fun_prop
lemma psd' (x i k):fderiv ℝ ps x (Pi.single i (ek k))=∑s∈G,sg s*(od ((s i).val%7) k (x i)*∏j∈univ.erase i,ob ((s j).val%7) (x j)) := by
 refine fd (psc.differentiable (by simp)) (HasDerivAt.fun_sum fun s _=>HasDerivAt.const_mul _ ?_)
 --> s : Pm;  x✝ : s ∈ G
 --> ⊢ HasDerivAt (fun t => ∏ i_1, ob (↑(s i_1) % 7) ((x + t • Pi.single i (ek k)) i_1)) … 0
 have d (n):LD (ob n) (x i) (ek k) (od n k (x i)) := HasDerivAt.fun_sum fun a _=>HasDerivAt.const_mul _ (((ldn (vc (ce a)) (x i) k).const_mul (-al a)).exp.congr_deriv (by simp [dg,ga];/-> n a : ℕ;  x✝ : a ∈ range 66  ⊢ rexp (-(al a * ‖x i - vc (ce a)‖ ^ 2)) * (al a * (2 * ((x i).ofLp k - (vc (ce a)).ofLp k))) = 2 * al a * ((x i).ofLp k - (vc (ce a)).ofLp k) * rexp (-(al a * ‖x i - vc (ce a)‖ ^ 2)) -/ ring))
 refine ((d _).mul_const _).congr_of_eventuallyEq (.of_forall fun t=>?_)
 --> t : ℝ  ⊢ … t = (fun y => ob (↑(s i) % 7) (x i + y • ek k) * …) t
 dsimp only;rw [←mul_prod_erase _ _ (mem_univ i)];congr 1;/-> ⊢ ob (↑(s i) % 7) ((x + t • Pi.single i (ek k)) i) = ob (↑(s i) % 7) (x i + t • ek k) -/ simp
 --> ⊢ ∏ x_1 ∈ univ.erase i, ob (↑(s x_1) % 7) ((x + t • Pi.single i (ek k)) x_1) = …
 exact prod_congr rfl fun j h=>by simp [ne_of_mem_erase h]
lemma psp:Pauli 7 ps := by
 intro i j n h x
 --> i j : Fin 14;  n : i ≠ j;  h : ↑i < 7 ↔ ↑j < 7;  x : Fin 14 → Space
 --> ⊢ ps (x ∘ ⇑(Equiv.swap i j)) = -ps x
 have e:i.val/7=j.val/7 := by omega
 unfold ps;rw [←sum_neg_distrib]
 --> ⊢ ∑ s ∈ G, sg s * ∏ i_1, ob (↑(s i_1) % 7) ((x ∘ ⇑(Equiv.swap i j)) i_1) = ∑ x_1 ∈ G, -(sg x_1 * ∏ i, ob (↑(x_1 i) % 7) (x i))
 refine sum_nbij' (·*Equiv.swap i j) (·*Equiv.swap i j) (fun s h=>(Gs h i j).2 e) (fun s h=>(Gs h i j).2 e) (by simp) (by simp) fun s _=>?_
 --> s : Pm;  x✝ : s ∈ G
 --> ⊢ … = -(sg (s * Equiv.swap i j) * ∏ i_1, ob (↑((s * Equiv.swap i j) i_1) % 7) (x i_1))
 rw [sgs s n,←Equiv.prod_comp (Equiv.swap i j)];/-> ⊢ sg s * ∏ i_1, ob (↑(s ((Equiv.swap i j) i_1)) % 7) ((x ∘ ⇑(Equiv.swap i j)) ((Equiv.swap i j) i_1)) = -(-sg s * …) -/ simp
lemma oG (F:Facts) {s t} (h:s∈G) (k:t∈G) (i):HI (fun x=>ob ((s i).val%7) x*ob ((t i).val%7) x) (de (s i) (t i)) := by
 refine (oS F _ _).cg (fun _=>rfl) ?_
 --> ⊢ ip (CC 7 (↑(s i) % 7)) (CC 7 (↑(t i) % 7)) = de (s i) (t i)
 have:=(mG s).1 h i;have:=(mG t).1 k i
 --> this✝ : ↑(s i) / 7 = ↑i / 7;  this : ↑(t i) / 7 = ↑i / 7
 rcases le_total ((s i).val%7) ((t i).val%7) with c|c
 --> c : ↑(s i) % 7 ≤ ↑(t i) % 7
 rw [ips]
 --> ⊢ ip (CC 7 (↑(t i) % 7)) (CC 7 (↑(s i) % 7)) = de (s i) (t i)
 all_goals rw [orth F _ (by omega) _ c];exact if_congr (by omega) rfl rfl
lemma pN (F:Facts):HI (fun x=>ps x^2) G.card := by
 refine (HS G fun s h=>HS G fun t k=>(P1 (oG F h k) 0 (oG F h k 0)).mul (sg s*sg t)).cg (fun x=>?_) ?_
 --> x : Cf
 --> ⊢ ∑ i ∈ G, ∑ i_1 ∈ G, sg i * sg i_1 * (ob (↑(i 0) % 7) (x 0) * ob (↑(i_1 0) % 7) (x 0) * ∏ k ∈ univ.erase 0, ob (↑(i k) % 7) (x k) * ob (↑(i_1 k) % 7) (x k)) = ps x ^ 2
 · rw [ps,sqs];congr! 3;/-> x✝¹ : Pm;  a✝¹ : x✝¹ ∈ G;  x✝ : Pm;  a✝ : x✝ ∈ G  ⊢ ob (↑(x✝¹ 0) % 7) (x 0) * ob (↑(x✝ 0) % 7) (x 0) * ∏ k ∈ univ.erase 0, ob (↑(x✝¹ k) % 7) (x k) * ob (↑(x✝ k) % 7) (x k) = (∏ i, ob (↑(x✝¹ i) % 7) (x i)) * ∏ i, ob (↑(x✝ i) % 7) (x i) -/ rw [←prod_mul_distrib,←mul_prod_erase univ _ (mem_univ 0)]
 --> ⊢ ∑ i ∈ G, ∑ i_1 ∈ G, sg i * sg i_1 * (de (i 0) (i_1 0) * ∏ k ∈ univ.erase 0, de (i k) (i_1 k)) = ↑(#G)
 · rw [sum_congr rfl fun s h=>S1 h _ _];/-> ⊢ ∑ s ∈ G, de (s 0) (s 0) = ↑(#G) -/ simp [de]
lemma one (F:Facts) {f:ℕ→ℕ→Space→ℝ} {v:ℕ→ℕ→ℝ} (e:∀a b,HI (f a b) (v a b)):HI (fun x:Cf=>∑i,∑s∈G,∑t∈G,sg s*sg t*(f ((s i).val%7) ((t i).val%7) (x i)*∏k∈univ.erase i,ob ((s k).val%7) (x k)*ob ((t k).val%7) (x k))) (G.card*∑i∈range 14,v (i%7) (i%7)) := by
 refine (HS univ fun i _=>HS G fun s h=>HS G fun t k=>(P1 (oG F h k) i (e ((s i).val%7) ((t i).val%7))).mul (sg s*sg t)).cg (fun x=>rfl) ?_
 --> ⊢ ∑ i, ∑ i_1 ∈ G, ∑ i_2 ∈ G, sg i_1 * sg i_2 * (v (↑(i_1 i) % 7) (↑(i_2 i) % 7) * ∏ k ∈ univ.erase i, de (i_1 k) (i_2 k)) = ↑(#G) * ∑ i ∈ range 14, v (i % 7) (i % 7)
 rw [sum_comm,←nsmul_eq_mul];refine sum_eq_card_nsmul fun s h=>?_
 --> s : Pm;  h : s ∈ G
 --> ⊢ ∑ x, ∑ i ∈ G, sg s * sg i * (v (↑(s x) % 7) (↑(i x) % 7) * ∏ k ∈ univ.erase x, de (s k) (i k)) = ∑ i ∈ range 14, v (i % 7) (i % 7)
 simp only [S1 h,sum_range];/-> ⊢ ∑ x, v (↑(s x) % 7) (↑(s x) % 7) = ∑ i, v (↑i % 7) (↑i % 7) -/ exact Equiv.sum_comp s fun i=>v (i.val%7) (i.val%7)
def jj (i j:ℕ) := if i=j then 0 else J1 (i%7) (j%7)-if i/7=j/7 then J2 (i%7) (j%7) else 0
lemma pJ (F:Facts) (i j):HI (fun x:Cf=>1/‖x j-x i‖*ps x^2) (∑s∈G,jj (s i) (s j)) := by
 by_cases n:i=j
 --> n : i = j
 · simp [n,jj,HI]
 --> n : ¬i = j
 refine (HS G fun s h=>HS G fun t k=>(P2 (oG F h k) (Ne.symm n) (oJ F ((s i).val%7) ((t i).val%7) ((s j).val%7) ((t j).val%7))).mul (sg s*sg t)).cg (fun x=>?_) (sum_congr rfl fun s h=>?_)
 --> x : Cf
 --> ⊢ ∑ i_1 ∈ G, ∑ i_2 ∈ G, sg i_1 * sg i_2 * (ob (↑(i_1 i) % 7) (x i, x j).1 * ob (↑(i_2 i) % 7) (x i, x j).1 * (ob (↑(i_1 j) % 7) (x i, x j).2 * ob (↑(i_2 j) % 7) (x i, x j).2 / ‖(x i, x j).2 - (x i, x j).1‖) * ∏ k ∈ (univ.erase i).erase j, ob (↑(i_1 k) % 7) (x k) * ob (↑(i_2 k) % 7) (x k)) = 1 / ‖x j - x i‖ * ps x ^ 2
 · rw [ps,sqs];simp only [mul_sum];congr! 2
   --> x✝¹ : Pm;  a✝¹ : x✝¹ ∈ G;  x✝ : Pm;  a✝ : x✝ ∈ G
   --> ⊢ sg x✝¹ * sg x✝ * (ob (↑(x✝¹ i) % 7) (x i) * ob (↑(x✝ i) % 7) (x i) * (ob (↑(x✝¹ j) % 7) (x j) * ob (↑(x✝ j) % 7) (x j) / ‖x j - x i‖) * ∏ k ∈ (univ.erase i).erase j, ob (↑(x✝¹ k) % 7) (x k) * ob (↑(x✝ k) % 7) (x k)) = 1 / ‖x j - x i‖ * (sg x✝¹ * sg x✝ * ((∏ i, ob (↑(x✝¹ i) % 7) (x i)) * ∏ i, ob (↑(x✝ i) % 7) (x i)))
   simp only [←mul_prod_erase univ _ (mem_univ i),←mul_prod_erase (univ.erase i) _ (mem_erase.2 ⟨Ne.symm n,mem_univ j⟩),prod_mul_distrib];/-> ⊢ sg x✝¹ * sg x✝ * (… * ((∏ x_1 ∈ (univ.erase i).erase j, ob (↑(x✝¹ x_1) % 7) (x x_1)) * ∏ x_1 ∈ (univ.erase i).erase j, ob (↑(x✝ x_1) % 7) (x x_1))) = 1 / ‖x j - x i‖ * (sg x✝¹ * sg x✝ * (ob (↑(x✝¹ i) % 7) (x i) * (ob (↑(x✝¹ j) % 7) (x j) * ∏ x_1 ∈ (univ.erase i).erase j, ob (↑(x✝¹ x_1) % 7) (x x_1)) * (ob (↑(x✝ i) % 7) (x i) * (ob (↑(x✝ j) % 7) (x j) * ∏ x_1 ∈ (univ.erase i).erase j, ob (↑(x✝ x_1) % 7) (x x_1))))) -/ ring
 --> s : Pm;  h : s ∈ G
 --> ⊢ ∑ i_1 ∈ G, sg s * sg i_1 * (JJ (↑(s i) % 7) (↑(i_1 i) % 7) (↑(s j) % 7) (↑(i_1 j) % 7) * ∏ k ∈ (univ.erase i).erase j, de (s k) (i_1 k)) = jj ↑(s i) ↑(s j)
 · rw [S2 h n];/-> ⊢ (JJ (↑(s i) % 7) (↑(s i) % 7) (↑(s j) % 7) (↑(s j) % 7) - if ↑i / 7 = ↑j / 7 then JJ (↑(s i) % 7) (↑((s * Equiv.swap i j) i) % 7) (↑(s j) % 7) (↑((s * Equiv.swap i j) j) % 7) else 0) = jj ↑(s i) ↑(s j) -/ simp [jj,Fin.val_inj,n,(mG s).1 h,J1,J2]
lemma pE (F:Facts):∃a b,HI (kinetic M.mass ps) a∧HI (fun x=>M.potential x*ps x^2) b∧a+b< -42.1786*G.card := by
 have j:=HS univ fun i _=>HS univ fun j _=>pJ F i j
 --> j : HI (fun x => ∑ i, ∑ i_1, 1 / ‖x i_1 - x i‖ * ps x ^ 2) (∑ i, ∑ i_1, ∑ s ∈ G, jj ↑(s i) ↑(s i_1))
 have e:∑i,∑j,∑s∈G,jj (s i) (s j)=G.card*∑i∈range 14,∑j∈range 14,jj i j := by
  simp only [sum_comm (s:=(univ:Finset (Fin 14))) (t:=G),sum_range];rw [←nsmul_eq_mul]
  --> ⊢ ∑ y ∈ G, ∑ x, ∑ x_1, jj ↑(y x) ↑(y x_1) = #G • ∑ i, ∑ i_1, jj ↑i ↑i_1
  exact sum_eq_card_nsmul fun s _=>Fintype.sum_equiv s _ _ fun i=>Fintype.sum_equiv s _ _ fun j=>rfl
 rw [e] at j
 --> j : HI (fun x => ∑ i, ∑ i_1, 1 / ‖x i_1 - x i‖ * ps x ^ 2) (↑(#G) * ∑ i ∈ range 14, ∑ j ∈ range 14, jj i j)
 have v:=(one F (oV F)).cg (g:=fun x=>∑i,At (x i)*ps x^2) (fun x=>sum_congr rfl fun i _=>by
  --> x : Cf;  i : Fin 14;  x✝ : i ∈ univ
  --> ⊢ ∑ s ∈ G, ∑ t ∈ G, sg s * sg t * (At (x i) * (ob (↑(s i) % 7) (x i) * ob (↑(t i) % 7) (x i)) * ∏ k ∈ univ.erase i, ob (↑(s k) % 7) (x k) * ob (↑(t k) % 7) (x k)) = At (x i) * ps x ^ 2
  rw [ps,sqs];simp only [mul_sum];congr! 2;simp only [←mul_prod_erase univ _ (mem_univ i),prod_mul_distrib];ring) rfl
 --> v : HI (fun x => ∑ i, At (x i) * ps x ^ 2) (↑(#G) * ∑ i ∈ range 14, V1 (i % 7) (i % 7))
 refine ⟨_,_,(one F (oT F)).cg (fun x=>?_) rfl,(((j.mul (1/2)).sub v).add ((pN F).mul NR)).cg (fun x=>?_) rfl,?_⟩
 --> x : Cf
 --> ⊢ ∑ i, ∑ s ∈ G, ∑ t ∈ G, sg s * sg t * ((∑ k, od (↑(s i) % 7) k (x i) * od (↑(t i) % 7) k (x i) / 2) * ∏ k ∈ univ.erase i, ob (↑(s k) % 7) (x k) * ob (↑(t k) % 7) (x k)) = kinetic M.mass ps x
 · rw [kinetic];refine sum_congr rfl fun i _=>?_
   --> i : Fin 14;  x✝ : i ∈ univ
   --> ⊢ … = ∑ k, (fderiv ℝ ps x) (Pi.single i (EuclideanSpace.single k 1)) ^ 2 / (2 * M.mass i)
   simp only [psd',sqs,molecule,Fin.sum_univ_three,sum_div,←sum_add_distrib,prod_mul_distrib];congr! 2;/-> x✝¹ : Pm;  a✝¹ : x✝¹ ∈ G;  x✝ : Pm;  a✝ : x✝ ∈ G  ⊢ (long) -/ ring
 --> x : Cf
 --> ⊢ 1 / 2 * ∑ i, ∑ i_1, 1 / ‖x i_1 - x i‖ * ps x ^ 2 - ∑ i, At (x i) * ps x ^ 2 + NR * ps x ^ 2 = M.potential x * ps x ^ 2
 · rw [pot];simp only [←sum_mul];/-> ⊢ 1 / 2 * ((∑ i, ∑ i_1, 1 / ‖x i_1 - x i‖) * ps x ^ 2) - (∑ i, At (x i)) * ps x ^ 2 + NR * ps x ^ 2 = ((∑ i, ∑ j, 1 / ‖x j - x i‖) / 2 - ∑ i, At (x i) + NR) * ps x ^ 2 -/ ring
 --> ⊢ ↑(#G) * ∑ i ∈ range 14, T1 (i % 7) (i % 7) + (1 / 2 * (↑(#G) * ∑ i ∈ range 14, ∑ j ∈ range 14, jj i j) - ↑(#G) * ∑ i ∈ range 14, V1 (i % 7) (i % 7) + NR * ↑(#G)) < -42.1786 * ↑(#G)
 · have p:(0:ℝ)<G.card := Nat.cast_pos.2 (card_pos.2 ⟨1,(mG 1).2 fun _=>rfl⟩)
   have:=mul_lt_mul_of_pos_left F.2.2.2.2.2.2.2.1 p
   --> this : ↑(#G) * (∑ i ∈ range 14, T1 (i % 7) (i % 7) + ((∑ i ∈ range 14, ∑ j ∈ range 14, if i = j then 0 else J1 (i % 7) (j % 7) - if i / 7 = j / 7 then J2 (i % 7) (j % 7) else 0) / 2 - ∑ i ∈ range 14, V1 (i % 7) (i % 7) + NR)) < ↑(#G) * -42.1786
   unfold jj;/-> ⊢ … + (1 / 2 * (↑(#G) * ∑ i ∈ range 14, ∑ j ∈ range 14, if i = j then 0 else J1 (i % 7) (j % 7) - if i / 7 = j / 7 then J2 (i % 7) (j % 7) else 0) - … + NR * ↑(#G)) < -42.1786 * ↑(#G) -/ linarith
lemma nm {f:Cf→ℝ} (c:ContDiff ℝ (⊤:ℕ∞) f) (s:HasCompactSupport f) (p:Pauli 7 f) {u} (h:0<∫x,f x^2) (e:M.energy f<u*∫x,f x^2):∃g,M.IsState g∧M.energy g<u := by
 obtain ⟨a,q⟩:∃a:ℝ,a^2=(∫x,f x^2)⁻¹:=⟨_,sq_sqrt (by positivity)⟩
 refine ⟨fun x=>a*f x,⟨by fun_prop,s.mul_left,fun i j n h x=>by simp [p i j n h x],by simp [mul_pow,integral_const_mul,q,h.ne']⟩,?_⟩
 --> ⊢ (M.energy fun x => a * f x) < u
 have:M.energy (fun x=>a*f x)=a^2*M.energy f := by
  unfold Particles.energy;rw [←integral_const_mul];congr 1;ext x
  --> x : Fin 14 → Space
  --> ⊢ kinetic M.mass (fun x => a * f x) x + M.potential x * (fun x => a * f x) x ^ 2 = a ^ 2 * (kinetic M.mass f x + M.potential x * f x ^ 2)
  simp [kinetic,fderiv_const_mul (c.differentiable (by simp) x),mul_pow,mul_div_assoc,←mul_sum];/-> ⊢ a ^ 2 * ∑ i, ∑ i_1, (fderiv ℝ f x) (Pi.single i (EuclideanSpace.single i_1 1)) ^ 2 / (2 * M.mass i) + M.potential x * (a ^ 2 * f x ^ 2) = a ^ 2 * (∑ i, ∑ k, (fderiv ℝ f x) (Pi.single i (EuclideanSpace.single k 1)) ^ 2 / (2 * M.mass i) + M.potential x * f x ^ 2) -/ ring
 rw [this,q,inv_mul_lt_iff₀ h];/-> ⊢ M.energy f < (∫ (x : Cf), f x ^ 2) * u -/ linarith
lemma bump:∃B:Cf→ℝ,ContDiff ℝ (⊤:ℕ∞) B∧B 0=1∧(∀x,B x^2≤1)∧HasCompactSupport B∧∀x (s:Pm),B (x∘s)=B x := by
 let b:ContDiffBump (0:Space):=⟨1,2,one_pos,one_lt_two⟩
 have c:ContDiff ℝ (⊤:ℕ∞) b:=b.contDiff
 have z:b 0=1:=b.one_of_mem_closedBall (by simp [b])
 refine ⟨fun x=>∏i,b (x i),contDiff_prod fun i _=>c.comp (by fun_prop),by simp [z],fun x=>pow_le_one₀ (prod_nonneg fun _ _=>b.nonneg) (prod_le_one (fun _ _=>b.nonneg) fun _ _=>b.le_one),?_,fun x s=>Equiv.prod_comp s fun i=>b (x i)⟩
 --> ⊢ HasCompactSupport fun x => ∏ i, ↑b (x i)
 refine .intro (isCompact_univ_pi fun _=>b.hasCompactSupport) fun x h=>?_
 --> x : Cf;  h : x ∉ Set.univ.pi fun x => tsupport ↑b  ⊢ ∏ i, ↑b (x i) = 0
 simp only [Set.mem_univ_pi,not_forall] at h;obtain ⟨i,h⟩:=h
 --> i : Fin 14;  h : x i ∉ tsupport ↑b
 exact prod_eq_zero (mem_univ i) (image_eq_zero_of_notMem_tsupport h)
lemma up (F:Facts):∃g,M.IsState g∧M.energy g< -42.1786 := by
 obtain ⟨a,b,T,V,l⟩:=pE F
 --> a b : ℝ;  T : HI (kinetic M.mass ps) a;  V : HI (fun x => M.potential x * ps x ^ 2) b
 --> l : a + b < -42.1786 * ↑(#G)
 obtain ⟨B,bc,b0,b1,bk,bs⟩:=bump
 --> B : Cf → ℝ;  bc : ContDiff ℝ (↑⊤) B;  b0 : B 0 = 1;  b1 : ∀ (x : Cf), B x ^ 2 ≤ 1
 --> bk : HasCompactSupport B;  bs : ∀ (x : Fin 14 → Space) (s : Pm), B (x ∘ ⇑s) = B x
 have c1:=bc.continuous;have c2:=bc.continuous_fderiv (by simp)
 --> c1 : Continuous B;  c2 : Continuous (fderiv ℝ B)
 have c3:=psc;have c4:=psc.continuous;have c5:=psc.continuous_fderiv (by simp)
 --> c3 : ContDiff ℝ (↑⊤) ps;  c4 : Continuous ps;  c5 : Continuous (fderiv ℝ ps)
 let f (t:ℝ) (x:Cf):=B (t•x)*ps x
 let Ok (g:ℝ→Cf→ℝ):=(∀t,Integrable (g t))∧Continuous fun t=>∫x,g t x
 have w {g:Cf→ℝ} (h:Integrable g):Ok fun t x=>B (sin t•x)^2*g x := by
  have m (t:ℝ):AEStronglyMeasurable (fun x=>B (sin t•x)^2*g x) volume:=(Continuous.aestronglyMeasurable (by fun_prop)).mul h.1
  have d (t:ℝ):∀ᵐx,‖B (sin t•x)^2*g x‖≤‖g x‖:=.of_forall fun x=>by rw [norm_mul,norm_of_nonneg (sq_nonneg _)];/-> t : ℝ;  x : Cf  ⊢ B (sin t • x) ^ 2 * ‖g x‖ ≤ ‖g x‖ -/ exact mul_le_of_le_one_left (norm_nonneg _) (b1 _)
  exact ⟨fun t=>h.mono (m t) (d t),continuous_of_dominated m d h.norm (.of_forall fun x=>by fun_prop)⟩
 have k (i k):Ok fun t x=>fderiv ℝ (f (sin t)) x (Pi.single i (ek k))^2/(2*1) := by
  have le (x):fderiv ℝ ps x (Pi.single i (ek k))^2/(2*1)≤kinetic M.mass ps x := by
   simp only [kinetic,molecule]
   --> ⊢ … ≤ ∑ x_1, ∑ x_2, (fderiv ℝ ps x) (Pi.single x_1 (EuclideanSpace.single x_2 1)) ^ 2 / (2 * 1)
   refine le_trans ?_ (single_le_sum (fun _ _=>by positivity) (mem_univ i))
   --> ⊢ … ≤ ∑ x_1, (fderiv ℝ ps x) (Pi.single i (EuclideanSpace.single x_1 1)) ^ 2 / (2 * 1)
   exact single_le_sum (f:=fun k=>fderiv ℝ ps x (Pi.single i (ek k))^2/(2*1)) (fun _ _=>by positivity) (mem_univ k)
  generalize (Pi.single i (ek k):Cf)=v at *
  --> v : Fin 14 → Space;  le : ∀ (x : Cf), (fderiv ℝ ps x) v ^ 2 / (2 * 1) ≤ kinetic M.mass ps x
  --> ⊢ Ok fun t x => (fderiv ℝ (f (sin t)) x) v ^ 2 / (2 * 1)
  have e (t x):fderiv ℝ (f t) x v=t*fderiv ℝ B (t•x) v*ps x+B (t•x)*fderiv ℝ ps x v := by
   have:HasFDerivAt (f t) _ x:=((bc.differentiable (by simp) (t•x)).hasFDerivAt.comp x ((hasFDerivAt_id x).const_smul t)).mul (psc.differentiable (by simp) x).hasFDerivAt
   --> this : HasFDerivAt (f t) ((B ∘ HSMul.hSMul t) x • fderiv ℝ ps x + ps x • fderiv ℝ B (t • x) ∘SL (t • ContinuousLinearMap.id ℝ Cf)) x
   rw [this.fderiv];simp;/-> ⊢ B (t • x) * (fderiv ℝ ps x) v + ps x * (t * (fderiv ℝ B (t • x)) v) = … -/ ring
  obtain ⟨C,hC⟩:=(bk.fderiv_apply ℝ v).exists_bound_of_continuous (by fun_prop)
  --> C : ℝ;  hC : ∀ (x : Cf), ‖(fderiv ℝ B x) v‖ ≤ C
  have m (t:ℝ):AEStronglyMeasurable (fun x=>fderiv ℝ (f (sin t)) x v^2/(2*1)) volume:=Continuous.aestronglyMeasurable (by simp only [e];/-> t : ℝ  ⊢ Continuous fun x => (sin t * (fderiv ℝ B (sin t • x)) v * ps x + B (sin t • x) * (fderiv ℝ ps x) v) ^ 2 / (2 * 1) -/ fun_prop)
  have d (t:ℝ):∀ᵐx,‖fderiv ℝ (f (sin t)) x v^2/(2*1)‖≤C^2*ps x^2+2*kinetic M.mass ps x:=.of_forall fun x=>by
   --> t : ℝ;  x : Cf
   --> ⊢ ‖(fderiv ℝ (f (sin t)) x) v ^ 2 / (2 * 1)‖ ≤ C ^ 2 * ps x ^ 2 + 2 * kinetic M.mass ps x
   rw [norm_of_nonneg (by positivity),e]
   --> ⊢ (sin t * (fderiv ℝ B (sin t • x)) v * ps x + B (sin t • x) * (fderiv ℝ ps x) v) ^ 2 / (2 * 1) ≤ …
   have p:fderiv ℝ B (sin t•x) v^2≤C^2:=sq_le_sq.2 ((hC _).trans (le_abs_self C))
   have q:=mul_le_mul_of_nonneg_right (mul_le_mul (sin_sq_le_one t) p (sq_nonneg _) zero_le_one) (sq_nonneg (ps x))
   --> q : sin t ^ 2 * (fderiv ℝ B (sin t • x)) v ^ 2 * ps x ^ 2 ≤ 1 * C ^ 2 * ps x ^ 2
   have r:=mul_le_mul_of_nonneg_right (b1 (sin t•x)) (sq_nonneg (fderiv ℝ ps x v))
   --> r : B (sin t • x) ^ 2 * (fderiv ℝ ps x) v ^ 2 ≤ 1 * (fderiv ℝ ps x) v ^ 2
   linarith [le x,sq_nonneg (sin t*fderiv ℝ B (sin t•x) v*ps x-B (sin t•x)*fderiv ℝ ps x v)]
  have I:=(((pN F).mul (C^2)).add (T.mul 2)).1
  --> I : Integrable (fun x => C ^ 2 * ps x ^ 2 + 2 * kinetic M.mass ps x) volume
  exact ⟨fun t=>I.mono' (m t) (d t),continuous_of_dominated m d I (.of_forall fun x=>by simp only [e];/-> x : Cf  ⊢ Continuous fun x_1 => (sin x_1 * (fderiv ℝ B (sin x_1 • x)) v * ps x + B (sin x_1 • x) * (fderiv ℝ ps x) v) ^ 2 / (2 * 1) -/ fun_prop)⟩
 have E:Continuous fun t=>M.energy (f (sin t)) := by
  refine ((continuous_finset_sum univ fun i _=>continuous_finset_sum univ fun j _=>(k i j).2).add (w V.1).2).congr fun t=>Eq.symm ?_
  --> t : ℝ
  --> ⊢ M.energy (f (sin t)) = ((fun a => ∑ i, ∑ i_1, ∫ (x : Cf), (fun t x => (fderiv ℝ (f (sin t)) x) (Pi.single i (ek i_1)) ^ 2 / (2 * 1)) a x) + fun t => ∫ (x : Cf), (fun t x => B (sin t • x) ^ 2 * (M.potential x * ps x ^ 2)) t x) t
  exact (((HS univ fun i _=>HS univ fun j _=>⟨(k i j).1 t,rfl⟩).add ⟨(w V.1).1 t,rfl⟩).cg (fun x=>congrArg₂ (·+·) rfl (by simp only [f];ring)) rfl).2
 have N:Continuous fun t=>∫x,f (sin t) x^2 := by simpa only [f,mul_pow] using (w (pN F).1).2
 have z:f (sin 0)=ps := by simp [f,b0]
 have p:(0:ℝ)<G.card := Nat.cast_pos.2 (card_pos.2 ⟨1,(mG 1).2 fun _=>rfl⟩)
 have u:=(E.tendsto 0).eventually_lt ((N.tendsto 0).const_mul (-42.1786)) (by rw [z,(pN F).2,Particles.energy,(T.add V).2];/-> ⊢ a + b < -42.1786 * ↑(#G) -/ exact l)
 --> u : ∀ᶠ (x : ℝ) in 𝓝 0, M.energy (f (sin x)) < -42.1786 * ∫ (x_1 : Cf), f (sin x) x_1 ^ 2
 have v:=(N.tendsto 0).eventually_const_lt (u:=0) (by rwa [z,(pN F).2])
 --> v : ∀ᶠ (a : ℝ) in 𝓝 0, 0 < ∫ (x : Cf), f (sin a) x ^ 2
 obtain ⟨t,⟨u,v⟩,h⟩:=(((u.and v).filter_mono nhdsWithin_le_nhds).and (Ioo_mem_nhdsGT pi_pos)).exists
 --> t : ℝ;  h : 0 < t ∧ t < π;  u : M.energy (f (sin t)) < -42.1786 * ∫ (x : Cf), f (sin t) x ^ 2
 --> v : 0 < ∫ (x : Cf), f (sin t) x ^ 2
 refine nm (f:=f (sin t)) (by simp only [f];fun_prop) (bk.comp_smul (sin_pos_of_pos_of_lt_pi h.1 h.2).ne').mul_right (fun i j n h x=>?_) v u
 --> i j : Fin 14;  n : i ≠ j;  h : ↑i < 7 ↔ ↑j < 7;  x : Fin 14 → Space
 --> ⊢ f (sin t) (x ∘ ⇑(Equiv.swap i j)) = -f (sin t) x
 simp only [f,psp i j n h x,mul_neg];congr 2;/-> ⊢ B (sin t • x ∘ ⇑(Equiv.swap i j)) = B (sin t • x) -/ exact bs (sin t•x) _
lemma Zp (m):0≤ZZ m := by unfold ZZ;/-> ⊢ 0 ≤ if m = 0 then 5.0 else if m = 1 then 1.0 else if m = 2 then 1.0 else if m = 3 then 1.0 else if m = 4 then 4.0 else if m = 5 then 1.0 else 1.0 -/ split_ifs <;> norm_num
lemma pp (F:Facts):0<pa 0∧0<pa 1∧0<pa 2∧0<pa 3∧0<pa 4 := by refine ⟨?_,?_,?_,?_,?_⟩ <;> exact F.2.2.2.1 _ (by omega)
lemma ac (F:Facts) {m j} (h:m∈range 7) (k:j∈range 3):0<aa m j∧0<cc m j:=F.2.2.1 m (mem_range.1 h) j (mem_range.1 k)
def W (x:Space):=WW ‖x-R 0‖ ‖x-R 4‖ ‖x-R 0‖ ‖x-R 4‖
def Lo (s:ℕ→ℝ) (w:ℝ):=∑m∈range 7,∑j∈range 3,cc m j*(exp (-aa m j*s m)*(aa m j/s m-aa m j^2/2+w))
def Good (x:Space):=∀s:ℕ→ℝ,(∀m,0< s m)→(∀m,‖x-R m‖≤ s m∧s m≤‖x-R m‖+0.000001)→0≤Lo s (W x-∑m∈range 7,ZZ m/s m)
lemma cel (F:Facts) (p:Space) {x y z w k} (hx:|p 0-x|≤w) (hy:|p 1-y|≤w) (hz:|p 2-z|≤w) (c:0<cell x y z (1.733*w+0.000001) k):Good p := by
 intro s sp sr
 --> s : ℕ → ℝ;  sp : ∀ (m : ℕ), 0 < s m;  sr : ∀ (m : ℕ), ‖p - R m‖ ≤ s m ∧ s m ≤ ‖p - R m‖ + 1e-6
 --> ⊢ 0 ≤ Lo s (W p - ∑ m ∈ range 7, ZZ m / s m)
 have w0:0≤w:=(abs_nonneg _).trans hx
 have n:‖p-!₂[x,y,z]‖≤1.733*w := by
  apply le_of_sq_le_sq _ (by positivity);rw [n3];simp
  --> ⊢ (p.ofLp 0 - x) ^ 2 + (p.ofLp 1 - y) ^ 2 + (p.ofLp 2 - z) ^ 2 ≤ (1.733 * w) ^ 2
  have q {a:ℝ} (h:|a|≤w):a^2≤w^2:=sq_le_sq.2 (h.trans (le_abs_self _))
  linarith [q hx,q hy,q hz,sq_nonneg w]
 unfold cell at c;extract_lets d l h at c
 --> d l h : ℕ → ℝ;  term✝ : ℕ → ℕ → ℝ → ℝ;  tot✝ : ℝ → ℝ → ℝ
 --> c : 0 < if (∑ m ∈ range 7, if m = k ∨ 1.733 * w + 1e-6 < d m then 0 else 1) = 0 then tot✝ (∑ m ∈ range 7, ZZ m * if m = k then 1 else h k / l m) (WW (h 0) (h 4) (l 0) (l 4)) else -1
 have D (m):|‖p-R m‖-d m|≤1.733*w := by
  have:d m=‖!₂[x,y,z]-R m‖ := by rw [←sqrt_sq (norm_nonneg _),n3];/-> ⊢ d m = √((!₂[x, y, z] - R m).ofLp 0 ^ 2 + (!₂[x, y, z] - R m).ofLp 1 ^ 2 + (!₂[x, y, z] - R m).ofLp 2 ^ 2) -/ simp [d,R,vc]
  rw [this];/-> ⊢ |‖p - R m‖ - ‖!₂[x, y, z] - R m‖| ≤ 1.733 * w -/ exact (abs_norm_sub_norm_le _ _).trans (by simpa using n)
 have l0 (m):0≤l m:=le_max_left _ _
 have lr (m):l m≤‖p-R m‖:=max_le (norm_nonneg _) (by linarith [(abs_le.1 (D m)).1])
 have sh (m):s m≤h m := by simp only [h];/-> ⊢ s m ≤ d m + (1.733 * w + 1e-6) -/ linarith [(abs_le.1 (D m)).2,(sr m).2]
 have ls (m):=(lr m).trans (sr m).1
 --> ls : ∀ (m : ℕ), l m ≤ s m
 have rh (m):=(sr m).1.trans (sh m)
 --> rh : ∀ (m : ℕ), ‖p - R m‖ ≤ h m
 split_ifs at c with g
 swap;/-> g : ¬(∑ m ∈ range 7, if m = k ∨ 1.733 * w + 1e-6 < d m then 0 else 1) = 0;  c : 0 < -1 -/ linarith
 --> g : (∑ m ∈ range 7, if m = k ∨ 1.733 * w + 1e-6 < d m then 0 else 1) = 0
 --> c : 0 < tot✝ (∑ m ∈ range 7, ZZ m * if m = k then 1 else h k / l m) (WW (h 0) (h 4) (l 0) (l 4))
 have sk:=sp k
 --> sk : 0 < s k
 have V:s k*∑m∈range 7,ZZ m/s m≤∑m∈range 7,ZZ m*(if m=k then 1 else h k/l m) := by
  rw [mul_sum];refine sum_le_sum fun m i=>?_
  --> m : ℕ;  i : m ∈ range 7  ⊢ s k * (ZZ m / s m) ≤ ZZ m * if m = k then 1 else h k / l m
  rw [show s k*(ZZ m/s m)=ZZ m*(s k/s m) by ring];refine mul_le_mul_of_nonneg_left ?_ (Zp m)
  --> ⊢ s k / s m ≤ if m = k then 1 else h k / l m
  split_ifs with e
  --> e : m = k  ⊢ s k / s m ≤ 1
  · simp [e,sk.ne']
  --> e : ¬m = k  ⊢ s k / s m ≤ h k / l m
  have:=sum_eq_zero_iff.1 g m i;simp [e] at this
  --> this : 1.733 * w + 1e-6 < d m
  exact div_le_div₀ (sk.le.trans (sh k)) (sh k) (lt_max_of_lt_right (by linarith)) (ls m)
 have U:WW (h 0) (h 4) (l 0) (l 4)≤W p := by
  obtain ⟨_,_,_,_,_⟩:=pp F
  --> left✝³ : 0 < pa 0;  left✝² : 0 < pa 1;  left✝¹ : 0 < pa 2;  left✝ : 0 < pa 3;  right✝ : 0 < pa 4
  have:=l0 0;have:=l0 4
  --> this✝ : 0 ≤ l 0;  this : 0 ≤ l 4
  unfold W WW UU;/-> ⊢ √(pa 2 ^ 2 * (pa 0 / (pa 0 ^ 2 + h 0 ^ 2)) + pa 3 ^ 2 * (pa 1 / (pa 1 ^ 2 + h 4 ^ 2))) - 3 / (4 * pa 4) * max (pa 0 / (pa 0 ^ 2 + l 0 ^ 2)) (pa 1 / (pa 1 ^ 2 + l 4 ^ 2)) - pa 5 ≤ √(pa 2 ^ 2 * (pa 0 / (pa 0 ^ 2 + ‖p - R 0‖ ^ 2)) + pa 3 ^ 2 * (pa 1 / (pa 1 ^ 2 + ‖p - R 4‖ ^ 2))) - 3 / (4 * pa 4) * max (pa 0 / (pa 0 ^ 2 + ‖p - R 0‖ ^ 2)) (pa 1 / (pa 1 ^ 2 + ‖p - R 4‖ ^ 2)) - pa 5 -/ gcongr <;> first|exact rh _|exact lr _
 refine nonneg_of_mul_nonneg_right (c.le.trans ?_) sk
 --> ⊢ tot✝ (∑ m ∈ range 7, ZZ m * if m = k then 1 else h k / l m) (WW (h 0) (h 4) (l 0) (l 4)) ≤ s k * …
 rw [Lo,mul_sum];refine sum_le_sum fun m i=>?_
 --> m : ℕ;  i : m ∈ range 7
 --> ⊢ ∑ j ∈ range 3, term✝ m j (((aa m j * if m = k then 1 else l k / h m) - ∑ m ∈ range 7, …) + mm (l k) (h k) (WW (h 0) (h 4) (l 0) (l 4) - aa m j ^ 2 / 2)) ≤ s k * ∑ j ∈ range 3, cc m j * (rexp (-aa m j * s m) * (aa m j / s m - aa m j ^ 2 / 2 + (W p - ∑ m ∈ range 7, ZZ m / s m)))
 rw [mul_sum];refine sum_le_sum fun j o=>?_
 --> j : ℕ;  o : j ∈ range 3  ⊢ … ≤ s k * (cc m j * …)
 obtain ⟨a,b⟩:=ac F i o
 --> a : 0 < aa m j;  b : 0 < cc m j
 have key (t u:ℝ) (q:t≤ s k*u):cc m j*(exp (-aa m j*(if 0<t then h m else l m))*t)≤ s k*(cc m j*(exp (-aa m j*s m)*u)) := by
  rw [mul_left_comm (s k),mul_left_comm (s k)];refine mul_le_mul_of_nonneg_left (le_trans ?_ (mul_le_mul_of_nonneg_left q (exp_pos _).le)) b.le
  --> ⊢ rexp (-aa m j * if 0 < t then h m else l m) * t ≤ rexp (-aa m j * s m) * t
  split_ifs with e
  --> e : 0 < t  ⊢ rexp (-aa m j * h m) * t ≤ rexp (-aa m j * s m) * t
  · exact mul_le_mul_of_nonneg_right (exp_le_exp.2 (by nlinarith only [a,sh m])) e.le
  --> e : ¬0 < t  ⊢ rexp (-aa m j * l m) * t ≤ rexp (-aa m j * s m) * t
  · exact mul_le_mul_of_nonpos_right (exp_le_exp.2 (by nlinarith only [a,ls m])) (not_lt.1 e)
 refine key _ _ ?_
 --> ⊢ ((aa m j * if m = k then 1 else l k / h m) - ∑ m ∈ range 7, ZZ m * if m = k then 1 else h k / l m) + mm (l k) (h k) (WW (h 0) (h 4) (l 0) (l 4) - aa m j ^ 2 / 2) ≤ s k * (aa m j / s m - aa m j ^ 2 / 2 + (W p - ∑ m ∈ range 7, ZZ m / s m))
 have q:(if m=k then 1 else l k/h m)≤ s k/s m := by
  split_ifs with e
  --> e : m = k  ⊢ 1 ≤ s k / s m
  · simp [e,sk.ne']
  --> e : ¬m = k  ⊢ l k / h m ≤ s k / s m
  exact div_le_div₀ sk.le (ls k) (sp m) (sh m)
 have r (t):mm (l k) (h k) t≤ s k*t := by
  rcases le_total 0 t with e|e
  --> e : 0 ≤ t
  exacts [min_le_of_left_le (by nlinarith only [e,ls k]),min_le_of_right_le (by nlinarith only [e,sh k])]
 linear_combination aa m j*q+V+s k*U+r (WW (h 0) (h 4) (l 0) (l 4)-aa m j^2/2)
lemma half {p x w:ℝ} (h:|p-x|≤w):∃i:ℕ,i∈range 2∧|p-(x+(i-0.5)*w)|≤w/2 := by
 rw [abs_le] at h;rcases le_total p x with c|c
 --> h : -w ≤ p - x ∧ p - x ≤ w;  c : p ≤ x
 · use 0;norm_num [abs_le];/-> ⊢ x ≤ p + w / 2 + 1 / 2 * w ∧ p ≤ w / 2 + (x + -(1 / 2 * w)) -/ constructor <;> linarith
 --> h : -w ≤ p - x ∧ p - x ≤ w;  c : x ≤ p
 · use 1;norm_num [abs_le];/-> ⊢ x + 1 / 2 * w ≤ p + w / 2 ∧ p ≤ w / 2 + (x + 1 / 2 * w) -/ constructor <;> linarith
lemma tre (F:Facts) (p:Space) (n):∀x y z w,|p 0-x|≤w→|p 1-y|≤w→|p 2-z|≤w→tree n x y z w=0→Good p := by
 induction n with
 --> ⊢ ∀ (x : (fun x => ℝ) 0) (y : (fun x => ℝ) 1) (z : (fun x => ℝ) 2) (w : (fun x => ℝ) 0), |p.ofLp 0 - x| ≤ w → |p.ofLp 1 - y| ≤ w → |p.ofLp 2 - z| ≤ w → tree 0 x y z w = 0 → Good p
 | zero=>intro x y z w _ _ _ h;rw [tree] at h;/-> x y z w : ℝ;  a✝² : |p.ofLp 0 - x| ≤ w;  a✝¹ : |p.ofLp 1 - y| ≤ w;  a✝ : |p.ofLp 2 - z| ≤ w;  h : (if 0 = 0 then 1 else if 0 < cell x y z (1.733 * w + 1e-6) (near x y z % 7) then 0 else ∑ i ∈ range 2, ∑ j ∈ range 2, ∑ k ∈ range 2, tree (0 - 1) (x + (↑i - 0.5) * w) (y + (↑j - 0.5) * w) (z + (↑k - 0.5) * w) (w / 2)) = 0 -/ simp at h
 | succ n ih=>
  --> ih : ∀ (x : (fun x => ℝ) 0) (y : (fun x => ℝ) 1) (z : (fun x => ℝ) 2) (w : (fun x => ℝ) 0), |p.ofLp 0 - x| ≤ w → |p.ofLp 1 - y| ≤ w → |p.ofLp 2 - z| ≤ w → tree n x y z w = 0 → Good p
  --> ⊢ ∀ (x : (fun x => ℝ) 0) (y : (fun x => ℝ) 1) (z : (fun x => ℝ) 2) (w : (fun x => ℝ) 0), |p.ofLp 0 - x| ≤ w → |p.ofLp 1 - y| ≤ w → |p.ofLp 2 - z| ≤ w → tree (n + 1) x y z w = 0 → Good p
  intro x y z w a b c h;rw [tree,if_neg (by omega)] at h
  --> x y z w : ℝ;  a : |p.ofLp 0 - x| ≤ w;  b : |p.ofLp 1 - y| ≤ w;  c : |p.ofLp 2 - z| ≤ w
  --> h : (if 0 < cell x y z (1.733 * w + 1e-6) (near x y z % 7) then 0 else ∑ i ∈ range 2, ∑ j ∈ range 2, ∑ k ∈ range 2, tree (n + 1 - 1) (x + (↑i - 0.5) * w) (y + (↑j - 0.5) * w) (z + (↑k - 0.5) * w) (w / 2)) = 0
  split_ifs at h with e
  --> e : 0 < cell x y z (1.733 * w + 1e-6) (near x y z % 7);  h : 0 = 0
  · exact cel F p a b c e
  --> e : ¬0 < cell x y z (1.733 * w + 1e-6) (near x y z % 7)
  --> h : ∑ i ∈ range 2, ∑ j ∈ range 2, ∑ k ∈ range 2, tree (n + 1 - 1) (x + (↑i - 0.5) * w) (y + (↑j - 0.5) * w) (z + (↑k - 0.5) * w) (w / 2) = 0
  obtain ⟨i,u,a⟩:=half a;obtain ⟨j,v,b⟩:=half b;obtain ⟨k,t,c⟩:=half c
  --> i : ℕ;  u : i ∈ range 2;  a : |p.ofLp 0 - (x + (↑i - 0.5) * w)| ≤ w / 2;  j : ℕ;  v : j ∈ range 2
  --> b : |p.ofLp 1 - (y + (↑j - 0.5) * w)| ≤ w / 2;  k : ℕ;  t : k ∈ range 2
  --> c : |p.ofLp 2 - (z + (↑k - 0.5) * w)| ≤ w / 2
  simp only [sum_eq_zero_iff] at h
  --> h : ∀ i ∈ range 2, ∀ i_1 ∈ range 2, ∀ i_2 ∈ range 2, tree (n + 1 - 1) (x + (↑i - 0.5) * w) (y + (↑i_1 - 0.5) * w) (z + (↑i_2 - 0.5) * w) (w / 2) = 0
  exact ih _ _ _ _ a b c (h i u j v k t)
lemma good (F:Facts) (p):Good p := by
 by_cases h:∀k,|p k-0|≤64
 --> h : ∀ (k : Fin 3), |p.ofLp k - 0| ≤ 64
 · obtain ⟨i,u,a⟩:=half (h 0);obtain ⟨j,v,b⟩:=half (h 1);obtain ⟨k,t,c⟩:=half (h 2)
   --> i : ℕ;  u : i ∈ range 2;  a : |p.ofLp 0 - (0 + (↑i - 0.5) * 64)| ≤ 64 / 2;  j : ℕ;  v : j ∈ range 2
   --> b : |p.ofLp 1 - (0 + (↑j - 0.5) * 64)| ≤ 64 / 2;  k : ℕ;  t : k ∈ range 2
   --> c : |p.ofLp 2 - (0 + (↑k - 0.5) * 64)| ≤ 64 / 2
   rw [mem_range] at u v t
   --> u : i < 2;  v : j < 2;  t : k < 2
   have:=F.2.2.2.2.2.2.2.2.1 (i+2*j+4*k) (by omega)
   --> this : tree 20 ((↑((i + 2 * j + 4 * k) % 2) - 0.5) * 64) ((↑((i + 2 * j + 4 * k) / 2 % 2) - 0.5) * 64) ((↑((i + 2 * j + 4 * k) / 4) - 0.5) * 64) 32 = 0
   rw [show (i+2*j+4*k)%2=i by omega,show (i+2*j+4*k)/2%2=j by omega,show (i+2*j+4*k)/4=k by omega] at this
   --> this : tree 20 ((↑i - 0.5) * 64) ((↑j - 0.5) * 64) ((↑k - 0.5) * 64) 32 = 0
   exact tre F p 20 _ _ _ _ a b c (by simpa only [zero_add,show (64:ℝ)/2=32 by norm_num] using this)
 --> h : ¬∀ (k : Fin 3), |p.ofLp k - 0| ≤ 64
 simp only [not_forall,not_le,sub_zero] at h;obtain ⟨k,h⟩:=h
 --> k : Fin 3;  h : 64 < |p.ofLp k|
 have r (m) (i:m∈range 7):56≤‖p-R m‖ := by
  have a:|R m k|≤8 := by rw [mem_range] at i;/-> i : m < 7 -/ interval_cases m <;> fin_cases k <;> norm_num [R,vc,RR,abs_le]
  have b:|p k-R m k|≤_:=PiLp.norm_apply_le (p-R m) k
  --> b : |p.ofLp k - (R m).ofLp k| ≤ ‖p - R m‖
  linarith [abs_sub_abs_le_abs_sub (p k) (R m k)]
 intro s sp sr
 --> s : ℕ → ℝ;  sp : ∀ (m : ℕ), 0 < s m;  sr : ∀ (m : ℕ), ‖p - R m‖ ≤ s m ∧ s m ≤ ‖p - R m‖ + 1e-6
 --> ⊢ 0 ≤ Lo s (W p - ∑ m ∈ range 7, ZZ m / s m)
 have S (m i):=(r m i).trans (sr m).1
 --> S : ∀ m ∈ range 7, 56 ≤ s m
 have V:∑m∈range 7,ZZ m/s m≤14/56:=(sum_le_sum fun m i=>div_le_div_of_nonneg_left (Zp m) (by norm_num) (S m i)).trans (by norm_num [sum_range_succ,ZZ])
 have U:0-3/(4*pa 4)*max (UU (pa 0) 56) (UU (pa 1) 56)-pa 5≤W p := by
  obtain ⟨_,_,_,_,_⟩:=pp F
  --> left✝³ : 0 < pa 0;  left✝² : 0 < pa 1;  left✝¹ : 0 < pa 2;  left✝ : 0 < pa 3;  right✝ : 0 < pa 4
  have:=r 0 (by simp);have:=r 4 (by simp)
  --> this✝ : 56 ≤ ‖p - R 0‖;  this : 56 ≤ ‖p - R 4‖
  unfold W WW UU;gcongr;/-> ⊢ 0 ≤ √(pa 2 ^ 2 * (pa 0 / (pa 0 ^ 2 + ‖p - R 0‖ ^ 2)) + pa 3 ^ 2 * (pa 1 / (pa 1 ^ 2 + ‖p - R 4‖ ^ 2))) -/ positivity
 have w:2.05^2/2≤W p-∑m∈range 7,ZZ m/s m := by linarith [F.2.2.2.2.2.1]
 generalize W p-_=v at w ⊢
 --> v : ℝ;  w : 2.05 ^ 2 / 2 ≤ v  ⊢ 0 ≤ Lo s v
 refine sum_nonneg fun m i=>(mul_pos (exp_pos (-2.05*(s m-56))) (F.2.2.2.2.2.2.1 m (mem_range.1 i))).le.trans ?_
 --> m : ℕ;  i : m ∈ range 7
 --> ⊢ rexp (-2.05 * (s m - 56)) * ∑ j ∈ range 3, cc m j * (rexp (-aa m j * 56) * (2.05 ^ 2 / 2 - aa m j ^ 2 / 2)) ≤ ∑ j ∈ range 3, cc m j * (rexp (-aa m j * s m) * (aa m j / s m - aa m j ^ 2 / 2 + v))
 rw [mul_sum];refine sum_le_sum fun j o=>?_
 --> j : ℕ;  o : j ∈ range 3  ⊢ rexp (-2.05 * (s m - 56)) * (cc m j * …) ≤ …
 obtain ⟨a,b⟩:=ac F i o
 --> a : 0 < aa m j;  b : 0 < cc m j
 rw [mul_left_comm];refine mul_le_mul_of_nonneg_left ?_ b.le
 --> ⊢ rexp (-2.05 * (s m - 56)) * … ≤ rexp (-aa m j * s m) * (aa m j / s m - aa m j ^ 2 / 2 + v)
 rw [←mul_assoc,←exp_add];trans exp (-aa m j*s m)*(2.05^2/2-aa m j^2/2)
 --> ⊢ rexp (-2.05 * (s m - 56) + -aa m j * 56) * (2.05 ^ 2 / 2 - aa m j ^ 2 / 2) ≤ rexp (-aa m j * s m) * (2.05 ^ 2 / 2 - aa m j ^ 2 / 2)
 · rcases le_total (aa m j) 2.05 with e|e
   --> e : aa m j ≤ 2.05
   · exact mul_le_mul_of_nonneg_right (exp_le_exp.2 (by nlinarith only [e,S m i])) (by nlinarith only [a,e])
   --> e : 2.05 ≤ aa m j
   · exact mul_le_mul_of_nonpos_right (exp_le_exp.2 (by nlinarith only [e,S m i])) (by nlinarith only [a,e])
 --> ⊢ rexp (-aa m j * s m) * (2.05 ^ 2 / 2 - aa m j ^ 2 / 2) ≤ …
 · exact mul_le_mul_of_nonneg_left (by linarith [div_pos a (sp m)]) (exp_pos _).le
lemma ster {c z:ℝ} (hc:0<c) (hz:0<z) (x:Cf) (n:Function.Injective x) (t u:Fin 14→ℝ) (tp:∀i,0≤t i) (up:∀i,0≤u i) (e:∀i,u i^2=UU c ‖x i‖):(3/(2*z)-1/(4*z^3))*(∑i,t i*u i)^2≤∑i,∑j,t i*t j/‖x j-x i‖+∑i,3/(2*z)*(t i*u i)^2 := by
 let N (i):Fin 4→ℝ:=![2*u i^2*x i 0,2*u i^2*x i 1,2*u i^2*x i 2,2*c*u i^2-1]
 have d (i j):∑k,N i k*N j k=1-2*u i^2*u j^2*‖x j-x i‖^2 := by
  simp only [N,e,UU,n3,Fin.sum_univ_four];simp;field_simp;ring
 have p (i j):(3/(2*z)-1/(4*z^3))*(t i*u i*(t j*u j))+1/(4*z^3)*(t i*u i*(t j*u j)*∑k,N i k*N j k)≤t i*t j/‖x j-x i‖+if j=i then 3/(2*z)*(t i*u i)^2 else 0 := by
  rw [d];split_ifs with h
  --> h : j = i
  --> ⊢ … + 1 / (4 * z ^ 3) * (t i * u i * (t j * u j) * (1 - 2 * u i ^ 2 * u j ^ 2 * ‖x j - x i‖ ^ 2)) ≤ t i * t j / ‖x j - x i‖ + 3 / (2 * z) * (t i * u i) ^ 2
  · subst h;simp only [sub_self,norm_zero,div_zero];apply le_of_eq;/-> ⊢ (3 / (2 * z) - 1 / (4 * z ^ 3)) * (t j * u j * (t j * u j)) + 1 / (4 * z ^ 3) * (t j * u j * (t j * u j) * (1 - 2 * u j ^ 2 * u j ^ 2 * 0 ^ 2)) = 0 + 3 / (2 * z) * (t j * u j) ^ 2 -/ ring
  --> h : ¬j = i
  --> ⊢ … + 1 / (4 * z ^ 3) * (t i * u i * (t j * u j) * (1 - 2 * u i ^ 2 * u j ^ 2 * ‖x j - x i‖ ^ 2)) ≤ t i * t j / ‖x j - x i‖ + 0
  have r:0<‖x j-x i‖:=norm_pos_iff.2 (sub_ne_zero.2 (n.ne h))
  generalize ‖x j-x i‖=s at *
  --> s : ℝ;  r : 0 < s
  --> ⊢ … + 1 / (4 * z ^ 3) * (t i * u i * (t j * u j) * (1 - 2 * u i ^ 2 * u j ^ 2 * s ^ 2)) ≤ t i * t j / s + 0
  have:=tp i;have:=tp j;have:=up i;have:=up j
  --> this✝² : 0 ≤ t i;  this✝¹ : 0 ≤ t j;  this✝ : 0 ≤ u i;  this : 0 ≤ u j
  have q:0≤t i*t j*(u i*u j*s-z)^2*(u i*u j*s+2*z)/(2*z^3*s) := by positivity
  exact sub_nonneg.1 (q.trans_eq (by field_simp;/-> ⊢ t i * t j * (u i * u j * s - z) ^ 2 * (u i * u j * s + z * 2) * 4 = z ^ 3 * 2 * (t i * t j + s * 0) * 4 - t i * t j * u i * u j * s * (z ^ 2 * 3 * 4 - 2 + 2 * (1 - u i ^ 2 * u j ^ 2 * s ^ 2 * 2)) -/ ring))
 have q:0≤∑i,∑j,t i*u i*(t j*u j)*∑k,N i k*N j k := by
  refine le_of_le_of_eq (b:=∑k,(∑i,t i*u i*N i k)^2) (by positivity) ?_
  --> ⊢ ∑ k, (∑ i, t i * u i * N i k) ^ 2 = ∑ i, ∑ j, t i * u i * (t j * u j) * ∑ k, N i k * N j k
  simp only [Fin.sum_univ_four,sq,sum_mul_sum,←sum_add_distrib];congr! 2;/-> x✝¹ : Fin 14;  a✝¹ : x✝¹ ∈ univ;  x✝ : Fin 14;  a✝ : x✝ ∈ univ  ⊢ t x✝¹ * u x✝¹ * N x✝¹ 0 * (t x✝ * u x✝ * N x✝ 0) + t x✝¹ * u x✝¹ * N x✝¹ 1 * (t x✝ * u x✝ * N x✝ 1) + t x✝¹ * u x✝¹ * N x✝¹ 2 * (t x✝ * u x✝ * N x✝ 2) + t x✝¹ * u x✝¹ * N x✝¹ 3 * (t x✝ * u x✝ * N x✝ 3) = t x✝¹ * u x✝¹ * (t x✝ * u x✝) * (N x✝¹ 0 * N x✝ 0 + N x✝¹ 1 * N x✝ 1 + N x✝¹ 2 * N x✝ 2 + N x✝¹ 3 * N x✝ 3) -/ ring
 have s:=sum_le_sum fun i (_:i∈univ)=>sum_le_sum fun j (_:j∈univ)=>p i j
 --> s : ∑ i, ∑ i_1, ((3 / (2 * z) - 1 / (4 * z ^ 3)) * (t i * u i * (t i_1 * u i_1)) + 1 / (4 * z ^ 3) * (t i * u i * (t i_1 * u i_1) * ∑ k, N i k * N i_1 k)) ≤ ∑ i, ∑ i_1, (t i * t i_1 / ‖x i_1 - x i‖ + if i_1 = i then 3 / (2 * z) * (t i * u i) ^ 2 else 0)
 simp only [sum_add_distrib,sum_ite_eq',mem_univ,if_true,←mul_sum _ _ (1/(4*z^3)),←mul_sum _ _ (3/(2*z)-1/(4*z^3))] at s
 --> s : (3 / (2 * z) - 1 / (4 * z ^ 3)) * ∑ i, ∑ i_1, t i * u i * (t i_1 * u i_1) + 1 / (4 * z ^ 3) * ∑ i, ∑ i_1, t i * u i * (t i_1 * u i_1) * ∑ k, N i k * N i_1 k ≤ ∑ x_1, ∑ x_2, t x_1 * t x_2 / ‖x x_2 - x x_1‖ + ∑ x, 3 / (2 * z) * (t x * u x) ^ 2
 rw [sq,sum_mul_sum];/-> ⊢ (3 / (2 * z) - 1 / (4 * z ^ 3)) * ∑ i, ∑ j, t i * u i * (t j * u j) ≤ … -/ linarith [mul_nonneg (show 0≤1/(4*z^3) by positivity) q]
lemma rep (F:Facts) (x:Cf) (n:Function.Injective x):LB+∑i,W (x i)≤M.potential x+∑i,At (x i) := by
 obtain ⟨a,b,c,d,z⟩:=pp F
 --> a : 0 < pa 0;  b : 0 < pa 1;  c : 0 < pa 2;  d : 0 < pa 3;  z : 0 < pa 4
 have ex (p:Space):∃u v t s:ℝ,0≤u∧0≤v∧0≤t∧0≤ s∧u^2=UU (pa 0) ‖p-R 0‖∧v^2=UU (pa 1) ‖p-R 4‖∧t^2+s^2=1∧W p+pa 5+3/(4*pa 4)*((t*u)^2+(s*v)^2)≤pa 2*(t*u)+pa 3*(s*v) := by
  have rt {y:ℝ} (h:0<y):∃u,0<u∧u^2=y:=⟨√y,sqrt_pos.2 h,sq_sqrt h.le⟩
  obtain ⟨u,_,U⟩:=@rt (UU (pa 0) ‖p-R 0‖) (by unfold UU;/-> ⊢ 0 < pa 0 / (pa 0 ^ 2 + ‖p - R 0‖ ^ 2) -/ positivity)
  --> u : ℝ;  left✝ : 0 < u;  U : u ^ 2 = UU (pa 0) ‖p - R 0‖
  obtain ⟨v,_,V⟩:=@rt (UU (pa 1) ‖p-R 4‖) (by unfold UU;/-> ⊢ 0 < pa 1 / (pa 1 ^ 2 + ‖p - R 4‖ ^ 2) -/ positivity)
  --> v : ℝ;  left✝ : 0 < v;  V : v ^ 2 = UU (pa 1) ‖p - R 4‖
  obtain ⟨q,h,Q⟩:=@rt (pa 2^2*u^2+pa 3^2*v^2) (by positivity)
  --> q : ℝ;  h : 0 < q;  Q : q ^ 2 = pa 2 ^ 2 * u ^ 2 + pa 3 ^ 2 * v ^ 2
  have e:(pa 2*u/q)^2+(pa 3*v/q)^2=1 := by field_simp;/-> ⊢ pa 2 ^ 2 * u ^ 2 + pa 3 ^ 2 * v ^ 2 = q ^ 2 -/ linarith
  have f:pa 2*(pa 2*u/q*u)+pa 3*(pa 3*v/q*v)=q := by field_simp;linarith
  refine ⟨u,v,_,_,by positivity,by positivity,by positivity,by positivity,U,V,e,?_⟩
  --> ⊢ W p + pa 5 + 3 / (4 * pa 4) * ((pa 2 * u / q * u) ^ 2 + (pa 3 * v / q * v) ^ 2) ≤ pa 2 * (pa 2 * u / q * u) + pa 3 * (pa 3 * v / q * v)
  rw [f,W,WW,←U,←V,←Q,sqrt_sq h.le]
  --> ⊢ q - 3 / (4 * pa 4) * max (u ^ 2) (v ^ 2) - pa 5 + pa 5 + … ≤ q
  have:(pa 2*u/q*u)^2+(pa 3*v/q*v)^2≤ max (u^2) (v^2) := by linear_combination (pa 2*u/q)^2*le_max_left (u^2) (v^2)+(pa 3*v/q)^2*le_max_right (u^2) (v^2)+max (u^2) (v^2)*e
  linear_combination 3/(4*pa 4)*this
 choose u v t s u0 v0 t0 s0 U V e w using fun i=>ex (x i)
 --> u v t s : Fin 14 → ℝ;  u0 : ∀ (i : Fin 14), 0 ≤ u i;  v0 : ∀ (i : Fin 14), 0 ≤ v i
 --> t0 : ∀ (i : Fin 14), 0 ≤ t i;  s0 : ∀ (i : Fin 14), 0 ≤ s i
 --> U : ∀ (i : Fin 14), u i ^ 2 = UU (pa 0) ‖x i - R 0‖
 --> V : ∀ (i : Fin 14), v i ^ 2 = UU (pa 1) ‖x i - R 4‖;  e : ∀ (i : Fin 14), t i ^ 2 + s i ^ 2 = 1
 --> w : ∀ (i : Fin 14), W (x i) + pa 5 + 3 / (4 * pa 4) * ((t i * u i) ^ 2 + (s i * v i) ^ 2) ≤ pa 2 * (t i * u i) + pa 3 * (s i * v i)
 have A:=ster a z (fun i=>x i-R 0) (sub_left_injective.comp n) t u t0 u0 U
 --> A : (3 / (2 * pa 4) - 1 / (4 * pa 4 ^ 3)) * (∑ i, t i * u i) ^ 2 ≤ ∑ i, ∑ j, t i * t j / ‖x j - R 0 - (x i - R 0)‖ + ∑ i, 3 / (2 * pa 4) * (t i * u i) ^ 2
 have B:=ster b z (fun i=>x i-R 4) (sub_left_injective.comp n) s v s0 v0 V
 --> B : (3 / (2 * pa 4) - 1 / (4 * pa 4 ^ 3)) * (∑ i, s i * v i) ^ 2 ≤ ∑ i, ∑ j, s i * s j / ‖x j - R 4 - (x i - R 4)‖ + ∑ i, 3 / (2 * pa 4) * (s i * v i) ^ 2
 rw [←GG] at A B
 --> A : GG * (∑ i, t i * u i) ^ 2 ≤ …;  B : GG * (∑ i, s i * v i) ^ 2 ≤ …
 simp only [sub_sub_sub_cancel_right,←mul_sum] at A B
 --> A : GG * (∑ i, t i * u i) ^ 2 ≤ ∑ x_1, ∑ x_2, t x_1 * t x_2 / ‖x x_2 - x x_1‖ + 3 / (2 * pa 4) * ∑ i, (t i * u i) ^ 2
 --> B : GG * (∑ i, s i * v i) ^ 2 ≤ ∑ x_1, ∑ x_2, s x_1 * s x_2 / ‖x x_2 - x x_1‖ + 3 / (2 * pa 4) * ∑ i, (s i * v i) ^ 2
 have C:∑i,∑j,t i*t j/‖x j-x i‖+∑i,∑j,s i*s j/‖x j-x i‖≤∑i,∑j,1/‖x j-x i‖ := by
  simp only [←sum_add_distrib,←add_div];gcongr with i _ j _;/-> i : Fin 14;  a✝¹ : i ∈ univ;  j : Fin 14;  a✝ : j ∈ univ  ⊢ t i * t j + s i * s j ≤ 1 -/ linarith [e i,e j,sq_nonneg (t i-t j),sq_nonneg (s i-s j)]
 have D:=sum_le_sum fun i (_:i∈univ)=>w i
 --> D : ∑ i, (W (x i) + pa 5 + 3 / (4 * pa 4) * ((t i * u i) ^ 2 + (s i * v i) ^ 2)) ≤ ∑ i, (pa 2 * (t i * u i) + pa 3 * (s i * v i))
 simp only [sum_add_distrib,←mul_sum,sum_const,card_univ,Fintype.card_fin,nsmul_eq_mul,Nat.cast_ofNat] at D
 --> D : ∑ x_1, W (x x_1) + 14 * pa 5 + 3 / (4 * pa 4) * (∑ x, (t x * u x) ^ 2 + ∑ x, (s x * v x) ^ 2) ≤ pa 2 * ∑ i, t i * u i + pa 3 * ∑ i, s i * v i
 obtain ⟨g,L⟩:=F.2.2.2.2.1
 --> g : 0 < GG;  L : LB ≤ 14 * pa 5 - (pa 2 ^ 2 + pa 3 ^ 2) / (2 * GG) + NR
 have q (l y:ℝ):l*y≤GG*y^2/2+l^2/(2*GG) := by field_simp;/-> ⊢ l * y * GG * 2 ≤ y ^ 2 * GG ^ 2 + l ^ 2 -/ nlinarith only [sq_nonneg (GG*y-l)]
 rw [pot];/-> ⊢ LB + ∑ i, W (x i) ≤ (∑ i, ∑ j, 1 / ‖x j - x i‖) / 2 - ∑ i, At (x i) + NR + ∑ i, At (x i) -/ linear_combination A/2+B/2+C/2+D+L+q (pa 2) (∑i,t i*u i)+q (pa 3) (∑i,s i*v i)
lemma jac {f g:Cf→ℝ} (c:ContDiff ℝ 1 f) (s:HasCompactSupport f) (d:ContDiff ℝ 1 g) (v):∃q,HI q 0∧∀x,q x≤fderiv ℝ f x v^2+(fderiv ℝ g x v+g x^2)*f x^2 := by
 let h x:=g x*(f x*f x)
 have C:ContDiff ℝ 1 h:=d.mul (c.mul c)
 have S:HasCompactSupport h:=s.mul_left.mul_left
 have I:Integrable fun x=>fderiv ℝ h x v:=((C.continuous_fderiv (by simp)).clm_apply continuous_const).integrable_of_hasCompactSupport (S.fderiv_apply ℝ v)
 refine ⟨_,⟨I,?_⟩,fun x=>?_⟩
 --> ⊢ ∫ (x : Cf), (fderiv ℝ h x) v = 0
 · have:=integral_mul_fderiv_eq_neg_fderiv_mul_of_integrable (μ:=volume) (f:=fun _=>(1:ℝ)) (g:=h) (v:=v) (by simp) (by simpa using I) (by simpa using C.continuous.integrable_of_hasCompactSupport S) (by simp) (fun x _=>C.differentiable (by simp) x)
   --> this : ∫ (x : Cf), 1 * (fderiv ℝ h x) v = -∫ (x : Cf), (fderiv ℝ (fun x => 1) x) v * h x
   simpa using this
 --> x : Cf  ⊢ (fderiv ℝ h x) v ≤ (fderiv ℝ f x) v ^ 2 + ((fderiv ℝ g x) v + g x ^ 2) * f x ^ 2
 have l:=ld (c.differentiable (by simp)) x v
 --> l : LD f x v ((fderiv ℝ f x) v)
 rw [fd (C.differentiable (by simp)) ((ld (d.differentiable (by simp)) x v).fun_mul (l.fun_mul l))]
 --> ⊢ (fderiv ℝ g x) v * (f (x + 0 • v) * f (x + 0 • v)) + g (x + 0 • v) * ((fderiv ℝ f x) v * f (x + 0 • v) + f (x + 0 • v) * (fderiv ℝ f x) v) ≤ …
 simp only [zero_smul,add_zero];/-> ⊢ (fderiv ℝ g x) v * (f x * f x) + g x * ((fderiv ℝ f x) v * f x + f x * (fderiv ℝ f x) v) ≤ … -/ linarith [sq_nonneg (fderiv ℝ f x v-g x*f x)]
def se (e:ℝ) (x:Space) (m:ℕ):=√(‖x-R m‖^2+e^2)
lemma sl (e x m):‖x-R m‖≤ se e x m:=le_sqrt_of_sq_le (by nlinarith)
lemma fld (F:Facts) {e:ℝ} (h:0<e) (h':e<0.000001):∃g d:Fin 3→Space→ℝ,(∀k,ContDiff ℝ 1 (g k))∧(∀k x,LD (g k) x (ek k) (d k x))∧∀x,∑k,(d k x+g k x^2)≤2*(W x-∑m∈range 7,ZZ m/se e x m) := by
 have sp (x m):0< se e x m := by unfold se;/-> ⊢ 0 < √(‖x - R m‖ ^ 2 + e ^ 2) -/ positivity
 have sc (m):ContDiff ℝ 1 fun x=>se e x m:=ContDiff.sqrt (by simp only [n3];fun_prop) fun x=>by positivity
 have sd (x m k):LD (se e · m) x (ek k) ((x k-R m k)/se e x m):=(((ldn (R m) x k).add_const (e^2)).sqrt (by positivity)).congr_deriv (by simp [se];/-> x : Space;  m : ℕ;  k : Fin 3  ⊢ 2 * (x.ofLp k - (R m).ofLp k) / (2 * √(‖x - R m‖ ^ 2 + e ^ 2)) = (x.ofLp k - (R m).ofLp k) / √(‖x - R m‖ ^ 2 + e ^ 2) -/ field_simp)
 let E m j x:=cc m j*exp (-aa m j*se e x m)
 let u m j (k:Fin 3) (x:Space):= -aa m j*((x k-R m k)/se e x m)
 let w m j (k:Fin 3) (x:Space):=u m j k x^2-aa m j*(1/se e x m-(x k-R m k)^2/se e x m^3)
 let P x:=∑m∈range 7,∑j∈range 3,E m j x
 let Q k x:=∑m∈range 7,∑j∈range 3,E m j x*u m j k x
 let T k x:=∑m∈range 7,∑j∈range 3,E m j x*w m j k x
 have ec (m j):ContDiff ℝ 1 (E m j):=contDiff_const.mul (contDiff_const.mul (sc m)).exp
 have p (x):0<P x:=sum_pos (fun m i=>sum_pos (fun j o=>mul_pos (ac F i o).2 (exp_pos _)) (by simp)) (by simp)
 have ed (m j k x):LD (E m j) x (ek k) (E m j x*u m j k x):=(((sd x m k).const_mul (-aa m j)).exp.const_mul (cc m j)).congr_deriv (by simp [E,u];/-> m j : ℕ;  k : Fin 3;  x : Space  ⊢ cc m j * (rexp (-(aa m j * se e x m)) * (aa m j * ((x.ofLp k - (R m).ofLp k) / se e x m))) = cc m j * rexp (-(aa m j * se e x m)) * (aa m j * ((x.ofLp k - (R m).ofLp k) / se e x m)) -/ ring)
 have pd (k x):LD P x (ek k) (Q k x):=HasDerivAt.fun_sum fun m _=>HasDerivAt.fun_sum fun j _=>ed m j k x
 have qd (k x):LD (Q k) x (ek k) (T k x):=HasDerivAt.fun_sum fun m _=>HasDerivAt.fun_sum fun j _=>by
  --> k : Fin 3;  x : Space;  m : ℕ;  x✝¹ : m ∈ range 7;  j : ℕ;  x✝ : j ∈ range 3
  --> ⊢ HasDerivAt (fun t => E m j (x + t • ek k) * u m j k (x + t • ek k)) (E m j x * w m j k x) 0
  have l:LD (fun x:Space=>x k-R m k) x (ek k) 1 := by simpa [LD,-hasDerivAt_const_add_iff] using (hasDerivAt_id' (0:ℝ)).const_add (x k)
  have:=sp x m
  --> this : 0 < se e x m
  exact ((ed m j k x).fun_mul ((l.fun_div (sd x m k) (sp _ _).ne').const_mul (-aa m j))).congr_deriv (by simp only [zero_smul,add_zero,u,w];field_simp;/-> ⊢ E m j x * aa m j * (aa m j * (x.ofLp k - (R m).ofLp k) ^ 2 * se e x m + -(se e x m ^ 2 - (x.ofLp k - (R m).ofLp k) ^ 2)) = E m j x * aa m j * (aa m j * (x.ofLp k - (R m).ofLp k) ^ 2 * se e x m - (se e x m ^ 2 - (x.ofLp k - (R m).ofLp k) ^ 2)) -/ ring)
 refine ⟨fun k x=>Q k x/P x,fun k x=>T k x/P x-(Q k x/P x)^2,fun k=>?_,fun k x=>((qd k x).fun_div (pd k x) (p _).ne').congr_deriv (by have:=p x;simp only [zero_smul,add_zero];field_simp),fun x=>?_⟩
 --> k : Fin 3  ⊢ ContDiff ℝ 1 ((fun k x => Q k x / P x) k)
 · exact ContDiff.div (ContDiff.sum fun m _=>ContDiff.sum fun j _=>(ec m j).mul (contDiff_const.mul (ContDiff.div (by fun_prop) (sc m) fun x=>(sp x m).ne'))) (ContDiff.sum fun m _=>ContDiff.sum fun j _=>ec m j) fun x=>(p x).ne'
 --> x : Space
 --> ⊢ ∑ k, ((fun k x => T k x / P x - (Q k x / P x) ^ 2) k x + (fun k x => Q k x / P x) k x ^ 2) ≤ …
 have g:=good F x (se e x) (sp x) fun m=>⟨sl e x m,sqrt_le_iff.2 ⟨by positivity,by nlinarith [norm_nonneg (x-R m)]⟩⟩
 --> g : 0 ≤ Lo (se e x) (W x - ∑ m ∈ range 7, ZZ m / se e x m)
 generalize W x-_=v at g ⊢
 --> v : ℝ;  g : 0 ≤ Lo (se e x) v
 --> ⊢ ∑ k, ((fun k x => T k x / P x - (Q k x / P x) ^ 2) k x + (fun k x => Q k x / P x) k x ^ 2) ≤ 2 * v
 simp only [sub_add_cancel,←sum_div];rw [div_le_iff₀ (p x)]
 --> ⊢ ∑ i, T i x ≤ 2 * v * P x
 suffices ∑k,T k x+2*Lo (se e x) v≤2*v*P x by linarith
 rw [Fin.sum_univ_three];simp only [T,Lo,P,mul_sum,←sum_add_distrib]
 --> ⊢ ∑ x_1 ∈ range 7, ∑ x_2 ∈ range 3, (E x_1 x_2 x * w x_1 x_2 0 x + E x_1 x_2 x * w x_1 x_2 1 x + E x_1 x_2 x * w x_1 x_2 2 x + 2 * (cc x_1 x_2 * (rexp (-aa x_1 x_2 * se e x x_1) * (aa x_1 x_2 / se e x x_1 - aa x_1 x_2 ^ 2 / 2 + v)))) ≤ ∑ x_1 ∈ range 7, ∑ i ∈ range 3, 2 * v * E x_1 i x
 refine sum_le_sum fun m i=>sum_le_sum fun j o=>?_
 --> m : ℕ;  i : m ∈ range 7;  j : ℕ;  o : j ∈ range 3
 --> ⊢ E m j x * w m j 0 x + E m j x * w m j 1 x + E m j x * w m j 2 x + 2 * (cc m j * (rexp (-aa m j * se e x m) * (aa m j / se e x m - aa m j ^ 2 / 2 + v))) ≤ 2 * v * E m j x
 obtain ⟨a,b⟩:=ac F i o
 --> a : 0 < aa m j;  b : 0 < cc m j
 have:=sp x m
 --> this : 0 < se e x m
 have r:0≤ se e x m^2-‖x-R m‖^2:=sub_nonneg.2 (by gcongr;/-> ⊢ ‖x - R m‖ ≤ se e x m -/ exact sl ..)
 refine sub_nonneg.1 ((mul_nonneg r (show 0≤E m j x*(aa m j^2/se e x m^2+aa m j/se e x m^3) by simp only [E];positivity)).trans_eq ?_)
 --> ⊢ (se e x m ^ 2 - ‖x - R m‖ ^ 2) * (E m j x * (aa m j ^ 2 / se e x m ^ 2 + aa m j / se e x m ^ 3)) = 2 * v * E m j x - (… + …)
 simp only [n3,E,w,u,PiLp.sub_apply];field_simp;ring
lemma inj:∀ᵐx:Cf,Function.Injective x := by
 simp only [Function.Injective,ae_all_iff];intro i j
 --> i j : Fin 14  ⊢ ∀ᵐ (a : Cf), a i = a j → i = j
 by_cases h:i=j
 --> h : i = j
 · simp [h]
 --> h : ¬i = j
 let L:Cf→ₗ[ℝ]Space:=LinearMap.proj (R:=ℝ) (φ:=fun _=>Space) i-LinearMap.proj j
 have:=Measure.addHaar_submodule (volume:Measure Cf) (LinearMap.ker L) (fun e=>by
  --> e : L.ker = ⊤  ⊢ False
  have:Pi.single i (ek 0)∈LinearMap.ker L := by rw [e];/-> ⊢ Pi.single i (ek 0) ∈ ⊤ -/ trivial
  simp [L,Ne.symm h] at this)
 --> this : volume ↑L.ker = 0
 filter_upwards [measure_eq_zero_iff_ae_notMem.1 this] with x n e
 --> x : Cf;  n : x ∉ ↑L.ker;  e : x i = x j
 simp [L,e] at n
lemma low (F:Facts) {f} (h:M.IsState f):LB≤M.energy f := by
 obtain ⟨c,s,-,n⟩:=h
 --> c : ContDiff ℝ (↑⊤) f;  s : HasCompactSupport f;  n : ∫ (x : Fin 14 → Space), f x ^ 2 = 1
 by_cases I:Integrable fun x=>kinetic M.mass f x+M.potential x*f x^2
 swap;rw [Particles.energy,integral_undef I];/-> I : ¬Integrable (fun x => kinetic M.mass f x + M.potential x * f x ^ 2) volume  ⊢ LB ≤ 0 -/ norm_num [LB]
 --> I : Integrable (fun x => kinetic M.mass f x + M.potential x * f x ^ 2) volume
 have c0:=c.continuous
 --> c0 : Continuous f
 let A i m e (x:Cf):=ZZ m/se e (x i) m*f x^2
 have s0 (x m):se 0 x m=‖x-R m‖ := by simp [se]
 have K (i m):(∀e,Integrable (A i m e))∧Continuous fun e=>∫x,A i m e x := by
  have p (x:Cf):0<∏k,H 1 0 (x k) := by unfold H ga;/-> ⊢ 0 < ∏ k, rexp (-(1 / 1) * ‖x k - 0‖ ^ 2) / √(π * 1) ^ 3 -/ positivity
  have C:Continuous fun x:Cf=>f x*(ZZ m*f x/∏k,H 1 0 (x k)):=c0.mul (Continuous.div (by fun_prop) (by unfold H ga;fun_prop) fun x=>(p x).ne')
  obtain ⟨b,B⟩:=C.bounded_above_of_compact_support s.mul_right
  --> b : ℝ;  B : ∀ (x : Cf), ‖f x * (ZZ m * f x / ∏ k, H 1 0 (x k))‖ ≤ b
  have J:Integrable (A i m 0):=((P1 (fun _=>H1 one_pos 0) i (HC one_pos 0 (R m))).1.bdd_mul C.aestronglyMeasurable (.of_forall B)).congr (.of_forall fun x=>by
   --> x : Cf
   --> ⊢ (fun x => f x * (ZZ m * f x / ∏ k, H 1 0 (x k)) * (H 1 0 (x i) / ‖x i - R m‖ * ∏ k ∈ univ.erase i, H 1 0 (x k))) x = A i m 0 x
   have:=(p x).ne';simp only [A,s0];rw [←mul_prod_erase univ _ (mem_univ i)] at this ⊢
   --> this : H 1 0 (x i) * ∏ x_1 ∈ univ.erase i, H 1 0 (x x_1) ≠ 0
   --> ⊢ f x * (ZZ m * f x / (H 1 0 (x i) * ∏ x_1 ∈ univ.erase i, H 1 0 (x x_1))) * … = ZZ m / ‖x i - R m‖ * f x ^ 2
   obtain ⟨_,_⟩:=mul_ne_zero_iff.1 this;/-> left✝ : H 1 0 (x i) ≠ 0;  right✝ : ∏ x_1 ∈ univ.erase i, H 1 0 (x x_1) ≠ 0 -/ field_simp)
  have u (e):AEStronglyMeasurable (A i m e) volume:=Measurable.aestronglyMeasurable (by simp only [A,se];/-> e : ℝ  ⊢ Measurable fun x => ZZ m / √(‖x i - R m‖ ^ 2 + e ^ 2) * f x ^ 2 -/ fun_prop)
  have z:∀ᵐx:Cf,0<‖x i-R m‖:=(Measure.ae_eval_ne (fun _=>volume) i (R m)).mono fun x h=>norm_pos_iff.2 (sub_ne_zero.2 h)
  have:=Zp m
  --> this : 0 ≤ ZZ m
  have d (e):∀ᵐx,‖A i m e x‖≤A i m 0 x:=z.mono fun x h=>by
   --> e : ℝ;  x : Cf;  h : 0 < ‖x i - R m‖  ⊢ ‖A i m e x‖ ≤ A i m 0 x
   simp only [A,s0];rw [norm_of_nonneg (by unfold se;positivity)];gcongr;/-> ⊢ ‖x i - R m‖ ≤ se e (x i) m -/ exact sl ..
  exact ⟨fun e=>J.mono' (u e) (d e),continuous_of_dominated u d J (z.mono fun x h=>(continuous_const.div (by unfold se;fun_prop) fun e=>(h.trans_le (sl e _ _)).ne').mul continuous_const)⟩
 let a e:=∑i,∑m∈range 7,∫x,A i m e x
 have C:Continuous a:=continuous_finset_sum _ fun i _=>continuous_finset_sum _ fun m _=>(K i m).2
 have J (e):HI (fun x=>∑i,∑m∈range 7,A i m e x) (a e):=HS _ fun i _=>HS _ fun m _=>⟨(K i m).1 e,rfl⟩
 suffices a 0≤M.energy f+a 0-LB by linarith
 refine le_of_tendsto (x:=𝓝[>] (0:ℝ)) ((C.tendsto 0).mono_left nhdsWithin_le_nhds) ?_
 --> ⊢ ∀ᶠ (c : ℝ) in 𝓝[>] 0, a c ≤ M.energy f + a 0 - LB
 filter_upwards [Ioo_mem_nhdsGT (show (0:ℝ)<0.000001 by norm_num)] with e h
 --> e : ℝ;  h : e ∈ Set.Ioo 0 1e-6  ⊢ a e ≤ M.energy f + a 0 - LB
 obtain ⟨g,d,gc,gd,b⟩:=fld F h.1 h.2
 --> g d : Fin 3 → Space → ℝ;  gc : ∀ (k : Fin 3), ContDiff ℝ 1 (g k)
 --> gd : ∀ (k : Fin 3) (x : Space), LD (g k) x (ek k) (d k x)
 --> b : ∀ (x : Space), ∑ k, (d k x + g k x ^ 2) ≤ 2 * (W x - ∑ m ∈ range 7, ZZ m / se e x m)
 have ex (i k):∃q,HI q 0∧∀x,q x≤fderiv ℝ f x (Pi.single i (ek k))^2+(d k (x i)+g k (x i)^2)*f x^2 := by
  have C:ContDiff ℝ 1 fun x:Cf=>g k (x i):=(gc k).comp (by fun_prop)
  have e (x:Cf):=fd (C.differentiable (by simp)) (x:=x) (v:=Pi.single i (ek k)) (d:=d k (x i)) (by simpa [LD] using gd k (x i))
  --> h : e✝ ∈ Set.Ioo 0 1e-6
  --> b : ∀ (x : Space), ∑ k, (d k x + g k x ^ 2) ≤ 2 * (W x - ∑ m ∈ range 7, ZZ m / se e✝ x m)
  --> e : ∀ (x : Cf), (fderiv ℝ (fun x => g k (x i)) x) (Pi.single i (ek k)) = d k (x i)
  simpa only [e] using jac (c.of_le (by simp)) s C (Pi.single i (ek k))
 choose q Q l using ex
 --> q : Fin 14 → Fin 3 → (Fin 14 → Space) → ℝ;  Q : ∀ (i : Fin 14) (k : Fin 3), HI (q i k) 0
 --> l : ∀ (i : Fin 14) (k : Fin 3) (x : Fin 14 → Space), q i k x ≤ (fderiv ℝ f x) (Pi.single i (ek k)) ^ 2 + (d k (x i) + g k (x i) ^ 2) * f x ^ 2
 have T:=((((HI.add ⟨I,rfl⟩ (J 0)).sub (J e)).sub ((hpos n one_pos).mul LB)).sub ((HS univ fun i _=>HS univ fun k _=>Q i k).mul (1/2))).2
 --> T : ∫ (x : Fin 14 → Space), (fun x => kinetic M.mass f x + M.potential x * f x ^ 2 + ∑ i, ∑ m ∈ range 7, A i m 0 x - ∑ i, ∑ m ∈ range 7, A i m e x - LB * f x ^ 2 - 1 / 2 * ∑ i, ∑ i_1, q i i_1 x) x = (∫ (x : Fin 14 → Space), kinetic M.mass f x + M.potential x * f x ^ 2) + a 0 - a e - LB * 1 - 1 / 2 * ∑ i, ∑ i, 0
 have:=le_of_le_of_eq (integral_nonneg_of_ae (inj.mono fun x n=>by
  --> x : Cf;  n : Function.Injective x
  --> ⊢ 0 x ≤ kinetic M.mass f x + M.potential x * f x ^ 2 + ∑ i, ∑ m ∈ range 7, A i m 0 x - ∑ i, ∑ m ∈ range 7, A i m e x - LB * f x ^ 2 - 1 / 2 * ∑ i, ∑ i_1, q i i_1 x
  have u:=sum_le_sum fun i (_:i∈univ)=>sum_le_sum fun k (_:k∈univ)=>l i k x
  --> u : ∑ i, ∑ i_1, q i i_1 x ≤ ∑ i, ∑ i_1, ((fderiv ℝ f x) (Pi.single i (ek i_1)) ^ 2 + (d i_1 (x i) + g i_1 (x i) ^ 2) * f x ^ 2)
  have v:=sum_le_sum fun i (_:i∈univ)=>b (x i)
  --> v : ∑ i, ∑ k, (d k (x i) + g k (x i) ^ 2) ≤ ∑ i, 2 * (W (x i) - ∑ m ∈ range 7, ZZ m / se e (x i) m)
  have w:=rep F x n
  --> w : LB + ∑ i, W (x i) ≤ M.potential x + ∑ i, At (x i)
  simp only [A,s0,At,kinetic,show ∀i,M.mass i=1 from fun _=>rfl,sum_add_distrib,←sum_mul,←mul_sum,←sum_div,sum_sub_distrib,Pi.zero_apply] at u v w ⊢
  --> w : LB + ∑ i, W (x i) ≤ M.potential x + ∑ i, ∑ m ∈ range 7, ZZ m / ‖x i - R m‖
  --> u : ∑ i, ∑ i_1, q i i_1 x ≤ ∑ x_1, ∑ x_2, (fderiv ℝ f x) (Pi.single x_1 (ek x_2)) ^ 2 + (∑ x_1, ∑ x_2, d x_2 (x x_1) + ∑ x_1, ∑ x_2, g x_2 (x x_1) ^ 2) * f x ^ 2
  --> v : ∑ x_1, ∑ x_2, d x_2 (x x_1) + ∑ x_1, ∑ x_2, g x_2 (x x_1) ^ 2 ≤ 2 * (∑ x_1, W (x x_1) - ∑ x_1, ∑ m ∈ range 7, ZZ m / se e (x x_1) m)
  --> ⊢ 0 ≤ (∑ i, ∑ i_1, (fderiv ℝ f x) (Pi.single i (EuclideanSpace.single i_1 1)) ^ 2) / (2 * 1) + M.potential x * f x ^ 2 + (∑ i, ∑ i_1 ∈ range 7, ZZ i_1 / ‖x i - R i_1‖) * f x ^ 2 - (∑ i, ∑ i_1 ∈ range 7, ZZ i_1 / se e (x i) i_1) * f x ^ 2 - LB * f x ^ 2 - 1 / 2 * ∑ i, ∑ i_1, q i i_1 x
  linear_combination u/2+f x^2/2*v+f x^2*w)) T
 --> this : 0 ≤ (∫ (x : Fin 14 → Space), kinetic M.mass f x + M.potential x * f x ^ 2) + a 0 - a e - LB * 1 - 1 / 2 * ∑ i, ∑ i, 0
 simp only [sum_const_zero] at this;unfold Particles.energy;/-> this : 0 ≤ (∫ (x : Fin 14 → Space), kinetic M.mass f x + M.potential x * f x ^ 2) + a 0 - a e - LB * 1 - 1 / 2 * 0  ⊢ a e ≤ (∫ (x : Fin 14 → Space), kinetic M.mass f x + M.potential x * f x ^ 2) + a 0 - LB -/ linarith
theorem main : Facts → Claim (-94.935) ∧ ¬Claim (-42.1786) := by
 intro F
 --> F : Facts
 obtain ⟨g,s,e⟩:=up F
 --> g : (Fin 14 → Space) → ℝ;  s : M.IsState g;  e : M.energy g < -42.1786
 have b:∀y∈M.energy '' {f|M.IsState f},LB≤y := by rintro _ ⟨f,h,rfl⟩;/-> f : (Fin 14 → Space) → ℝ;  h : f ∈ {f | M.IsState f}  ⊢ LB ≤ M.energy f -/ exact low F h
 exact ⟨le_csInf ⟨_,g,s,rfl⟩ b,not_le.2 ((csInf_le ⟨_,b⟩ ⟨g,s,rfl⟩).trans_lt e)⟩
```
